# A Dirac electron between two thorium nuclei: bounds proved in Lean

## Problem

I want a rigorous lower bound on the ground-state energy of one electron in the field of two thorium nuclei, fixed point charges Z = 90 that are 2/Z bohr apart, by Dirac's equation. Such quasi-molecules form for a moment when heavy ions collide, and their total charge is beyond the 137 at which a single point nucleus loses its ground state. In atomic units, with c = 137.036 and without the rest energy, H = c α·p + (β - 1) c² - Z/r₁ - Z/r₂. It has no lowest energy, so the ground state means the lowest level in the gap above the negative continuum. Talman's min-max principle defines that: the mean energy is maximised over the lower two components of the spinor, and then minimised over the upper two. Without relativity it would be Z² times the electronic energy of H₂⁺, or -8931.3 hartree. The nuclei's repulsion is left out. The known value, from my own finite-element calculation, is -9504.7566 hartree.

## Result

The exact value is -9504.75663901991365559411235524025700601197695435553595583795894458388277225597… The proved lower and upper bounds agree to 489 decimal places. The bounds differ by 1.1e-494 of the size of the lower one. The known value quoted above is only approximate.

## The claim in Lean 4

```lean
import Mathlib

open MeasureTheory

abbrev Space := EuclideanSpace ℝ (Fin 3)

/-- The charge of each nucleus. -/
noncomputable def charge : ℝ := 90

/-- The distance between the nuclei, times their charge. -/
noncomputable def separation : ℝ := 2

/-- The speed of light. -/
noncomputable def light : ℝ := 137.036

/-- The nuclei are at `nucleus` and `-nucleus`. -/
noncomputable def nucleus : Space :=
  !₂[0, 0, separation / (2 * charge)]

noncomputable def potential (r : Space) : ℝ :=
  -charge / ‖r - nucleus‖ - charge / ‖r + nucleus‖

/-- The Pauli matrices. -/
def pauli : Fin 3 → Matrix (Fin 2) (Fin 2) ℂ :=
  ![!![0, 1; 1, 0], !![0, -Complex.I; Complex.I, 0], !![1, 0; 0, -1]]

/-- The operator `σ · p`, applied to `φ`. -/
noncomputable def spinMomentum (φ : Space → Fin 2 → ℂ) (r : Space) : Fin 2 → ℂ :=
  -Complex.I • ∑ k, (pauli k).mulVec (fderiv ℝ φ r (EuclideanSpace.single k 1))

noncomputable def density (φ : Space → Fin 2 → ℂ) (r : Space) : ℝ :=
  ∑ s, ‖φ r s‖ ^ 2

/-- The energy, not normalised and without the rest energy, of the Dirac spinor whose upper two
components are `φ` and whose lower two are `χ`. -/
noncomputable def energy (φ χ : Space → Fin 2 → ℂ) : ℝ :=
  ∫ r, (2 * light * (star (χ r) ⬝ᵥ spinMomentum φ r).re - 2 * light ^ 2 * density χ r +
    potential r * (density φ r + density χ r))

/-- Whatever the upper components are, the supremum of the mean energy over the lower components is at
least `bound`. -/
def Claim (bound : ℝ) : Prop :=
  ∀ E < bound, ∀ φ : Space → Fin 2 → ℂ, ContDiff ℝ (⊤ : ℕ∞) φ → HasCompactSupport φ → φ ≠ 0 →
    ∃ χ : Space → Fin 2 → ℂ, ContDiff ℝ (⊤ : ℕ∞) χ ∧ HasCompactSupport χ ∧
      E * ∫ r, (density φ r + density χ r) ≤ energy φ χ
```

## Numerical facts

These assertions were checked in ball arithmetic. The proof assumes them, as the proposition `Facts` about exact real numbers, with their definitions in the namespace `Numerics`. A body of `...` stands for an array in the certificate.

```python
# Lengths are in units of half the separation, and energies in units of c / half.
bits = 3008
speed = 137.036
half = 2 / (2 * real(90))
nu = 90 / speed
mass = speed * half
terms = 4
degree = 42
dirichlet = 1
trials = 2 - dirichlet
radial = 876
angular = 344
chains = 14
longest = 324
arrays = 6
ranks = 213
lowerBound = -9504.7566390199136555941123552402570060119769543555359558379589445838827722559702175245412833366828990550575809683887073095030115261546268992304768790288154601810001310766441619827980117083844132638181888228912036246117175696418526730299133210845131750378084860315215370363482246065705236642885736024622114996875384742275183905442291960388613906696068501675667121635445069332100610828515016449166715624728984923661772214154763105828172557955991885457707862340781367705046336156107528185338662009089462
upperBound = -9504.7566390199136555941123552402570060119769543555359558379589445838827722559702175245412833366828990550575809683887073095030115261546268992304768790288154601810001310766441619827980117083844132638181888228912036246117175696418526730299133210845131750378084860315215370363482246065705236642885736024622114996875384742275183905442291960388613906696068501675667121635445069332100610828515016449166715624728984923661772214154763105828172557955991885457707862340781367705046336156107528185338662008034893
oddBound = -9504.756639019913655594112355…(496 characters)

# ---------------------------------------------------------------------------------------------------------------------
# 1. The gap. The energy density at gapEnergy, plus a divergence, less a Poincare form, is a Hermitian 4 x 4 form that
# is positive at every point. xi, S = cosh, sinh and eta, s = cos, sin of the prolate spheroidal coordinates.
def gapData(i: Nat) -> Real: ...
def multiplier(k: Nat, i: Nat, j: Nat) -> Real: ...
def cells(d: Nat) -> Nat: ...
def edge(d: Nat, c: Nat) -> Real: ...

gapEnergy = gapData(0)
kx = gapData(1)
ky = gapData(2)
soft = gapData(6)  # At least nu. A larger value weakens the kinetic energy, but makes it smoother.

def vx(xi: Real) -> Real:
    return 1 / (1 + kx * (xi - 1))
def vy(eta: Real) -> Real:
    return 1 / (1 + ky * (1 - eta))
def cx(xi: Real) -> Real:
    return kx * (xi - 1) * vx(xi)
def cy(eta: Real) -> Real:
    return (1 + ky) * (1 - eta) * vy(eta)
def U(k: Nat, xi: Real, eta: Real) -> Real:
    x = cx(xi)
    y = cy(eta)
    return sum(sum(multiplier(k, i, j) * y ** j for j in range(terms)) * x ** i for i in range(terms))
def Ux(k: Nat, xi: Real, eta: Real) -> Real:
    x = cx(xi)
    y = cy(eta)
    return sum(sum(multiplier(k, i, j) * y ** j for j in range(terms)) * (i * x ** (i - 1)) for i in range(terms)) * (kx * vx(xi) ** 2)
def Uy(k: Nat, xi: Real, eta: Real) -> Real:
    x = cx(xi)
    y = cy(eta)
    return sum(sum(multiplier(k, i, j) * (j * y ** (j - 1)) for j in range(terms)) * x ** i for i in range(terms)) * ((1 + ky) * vy(eta) ** 2)
def tilt(xi: Real, eta: Real) -> Real:
    return gapData(3) + gapData(4) * cx(xi) + gapData(5) * cy(eta)

# Number 4 a + b is the real part of entry (a, b) if a >= b, and otherwise its imaginary part.
def entry(n: Nat, xi: Real, eta: Real, S: Real, s: Real) -> Real:
    h = S ** 2 + s ** 2
    w = h * (1 / ((2 * mass + gapEnergy) * h + 2 * soft * xi))
    f = tilt(xi, eta)
    fx = gapData(4) * kx * vx(xi) ** 2 * S
    fy = gapData(5) * (1 + ky) * vy(eta) ** 2 * s
    mx = cx(xi) * vx(xi) ** 4
    my = vy(eta) ** 2
    wx = 1 / (5 * kx) * cx(xi) * vx(xi) ** 2 * (1 / (xi + 1)) * my
    wy = mx * (1 / (2 * (1 + ky)) * (eta + dirichlet * (1 + ky * (1 - eta))) * (1 / (eta + 1)))
    def u(k: Nat) -> Real:
        return U(k, xi, eta)
    def ux(k: Nat) -> Real:
        return Ux(k, xi, eta)
    def uy(k: Nat) -> Real:
        return Uy(k, xi, eta)
    return (
        w - wx * f ** 2 if n == 0 else
        u(0) - w if n == 1 else
        S * ((u(0) - w) * eta + s ** 2 * u(4)) if n == 2 else
        1 / 2 * s * (uy(0) - u(4)) if n == 3 else
        0 * w if n == 4 else
        w - wy * f ** 2 if n == 5 else
        s * ((w - u(0)) * xi - S ** 2 * vx(xi) * u(3)) if n == 6 else
        1 / 2 * S * (vx(xi) * u(3) - ux(0)) if n == 7 else
        xi * s * (w + u(2)) if n == 8 else
        eta * S * (w - u(1)) if n == 9 else
        w * ((xi * s) ** 2 + (eta * S) ** 2) - mx * my * (S * s * f) ** 2 if n == 10 else
        1 / 2 * (S ** 2 * (eta * (vx(xi) * u(3) - ux(0)) + s ** 2 * (vx(xi) * uy(3) - ux(4))) + xi * s ** 2 * (uy(0) - u(4))) if n == 11 else
        S * u(5) - wx * f * fx if n == 12 else
        s * eta * u(6) - wy * f * fy if n == 13 else
        1 / 2 * S * s * (u(1) - eta * uy(1) + u(2) + xi * ux(2)) if n == 14 else
        2 * xi * u(5) + S ** 2 * ux(5) + (2 * eta ** 2 - s ** 2) * u(6) + s ** 2 * eta * uy(6)
        - (gapEnergy * h + 2 * nu * xi) - wx * fx ** 2 - wy * fy ** 2 + mx * my * f ** 2)

# The real 8 x 8 matrix of that form.
def slot(a: Nat, b: Nat) -> Nat:
    return 4 * max(a % 4, b % 4) + min(a % 4, b % 4) if a // 4 == b // 4 else 4 * min(a % 4, b % 4) + max(a % 4, b % 4)
def sgn(a: Nat, b: Nat) -> Real:
    return 1 if a // 4 == b // 4 else 0 if a % 4 == b % 4 else (1 if b < a else -1) * (1 if a % 4 < b % 4 else -1)

# With half-angle tangents (p, q) = (r, r t) or (r t, r), rescaled and without denominators, it is a polynomial in r and t.
def rescale(a: Nat, r: Real, p: Real) -> Real:
    return 1 / r if a < 2 else (1 - p ** 2) * (1 / r) ** 2 if a == 2 else 1 - p ** 2
def denominator(p: Real, q: Real) -> Real:
    return (4 * (2 * mass + gapEnergy) * (p ** 2 + q ** 2) * (1 + p ** 2 * q ** 2) + 2 * soft * (1 + p ** 2) * (1 - p ** 2) * (1 + q ** 2) ** 2)
def clearing(p: Real, q: Real) -> Real:
    return (1 - p ** 2 + 2 * kx * p ** 2) ** max(7, terms + 2) * (1 + q ** 2) ** 2 * (1 + q ** 2 + 2 * ky * q ** 2) ** (terms + 1) * denominator(p, q)
def cleared(n: Nat, r: Real, p: Real, q: Real) -> Real:
    return clearing(p, q) * (rescale(n // 4, r, p) * rescale(n % 4, r, p) * entry(
        n, (1 + p ** 2) / (1 - p ** 2), (1 - q ** 2) / (1 + q ** 2), 2 * p / (1 - p ** 2), 2 * q / (1 + q ** 2)))
def charted(z: Nat, n: Nat, r: Real, t: Real) -> Real:
    return cleared(n, r, r * (1 if z == 0 else t), r * (t if z == 0 else 1))

# Its Bernstein coefficients on each cell follow from its values at the nodes, and all of them are positive definite.
def node(j: Nat) -> Real:
    return (j + 1) / 128
@table(2, max(cells(0), cells(1)), degree + 1, degree + 2, degree + 1)
def lagrange(d: Nat, c: Nat, k: Nat, n: Nat, l: Nat) -> Real:
    return ((1 if l == 0 else 0) if n == 0 else lagrange(d, c, k, n - 1, l) if n == k + 1 else
        (edge(d, c) - node(n - 1)) * lagrange(d, c, k, n - 1, l) + (0 if l == 0 else (edge(d, c + 1) - node(n - 1)) * lagrange(d, c, k, n - 1, l - 1)))
@table(2, max(cells(0), cells(1)), degree + 1, degree + 1)
def atNode(d: Nat, c: Nat, k: Nat, j: Nat) -> Real:
    return sum((node(j) - edge(d, c)) ** l * (edge(d, c + 1) - node(j)) ** (degree - l) * lagrange(d, c, k, degree + 1, l) for l in range(degree + 1))
@table(2, max(cells(0), cells(1)), degree + 1, degree + 1)
def toBernstein(d: Nat, c: Nat, l: Nat, k: Nat) -> Real:
    return lagrange(d, c, k, degree + 1, l) / atNode(d, c, k, k)
@table(2, 16, degree + 1, degree + 1)
def sampled(z: Nat, n: Nat, j: Nat, i: Nat) -> Real:
    return charted(z, n, node(i), node(j))
@table(2, cells(0), degree + 1, 16, degree + 1)
def halfway(z: Nat, c: Nat, k: Nat, n: Nat, j: Nat) -> Real:
    return sum(toBernstein(0, c, k, i) * sampled(z, n, j, i) for i in range(degree + 1))
@table(2, cells(0), degree + 1, cells(1), degree + 1, 16)
def coefficient(z: Nat, c: Nat, k: Nat, e: Nat, l: Nat, n: Nat) -> Real:
    return sum(toBernstein(1, e, l, j) * halfway(z, c, k, n, j) for j in range(degree + 1))

assert (0 < kx and 0 <= ky and (0 < nu and nu <= soft) and 0 < 2 * mass + gapEnergy and all(multiplier(k, 0, 0) == 0 for k in range(3))
    and all(edge(d, 0) == 0 and edge(d, cells(d)) == 1 and all(atNode(d, c, k, k) != 0 and all(j == k or atNode(d, c, k, j) == 0 for j in range(degree + 1))
        for c in range(cells(d)) for k in range(degree + 1)) for d in range(2))
    and all(psd(8, lambda a, b: sgn(a, b) * coefficient(z, c, k, e, l, slot(a, b)))
        for z in range(2) for c in range(cells(0)) for k in range(degree + 1) for e in range(cells(1)) for l in range(degree + 1)))

# ---------------------------------------------------------------------------------------------------------------------
# 2. The basis of the trial spinors. With a = xi - 1 and y = 1 - |eta|, patch r = 0, 1, 2 has (a, y) = (x t, x), (x, x t),
# (1 + x, t). Its radial function i is x^(power + rate) if b = r // 2 is 0, and x^power exp(-rate x) if b is 1.
# Its angular function l is (2 t - 1)^l. Multiplying by x moves i to i + 1, which can be done room times.
def size(b: Nat) -> Nat: ...
def chain(b: Nat, i: Nat) -> Nat: ...
def power(b: Nat, i: Nat) -> Nat: ...
def room(b: Nat, i: Nat) -> Nat: ...
def decay(k: Nat) -> Real: ...

@table(2, chains)
def rate(b: Nat, k: Nat) -> Real:
    return sqrt((k + 1) ** 2 - nu ** 2) - 1 if b == 0 else decay(k)

assert (all(0 < size(b) for b in range(2)) and 6 < angular and all(6 <= room(b, 0) and all(
    (-1 if b == 0 else 0) < 2 * rate(b, chain(b, i)) and (power(b, i) == 0 or 0 < i and 0 < room(b, i - 1)) and (room(b, i) == 0 or
    i + 1 < size(b) and chain(b, i + 1) == chain(b, i) and power(b, i + 1) == power(b, i) + 1 and room(b, i) == room(b, i + 1) + 1)
    for i in range(size(b))) for b in range(2)))

# The polynomials in Dirac's operator and in the weights, and their coefficients of x^p (2 t - 1)^q.
def factor(r: Nat, n: Nat, x: Real, t: Real) -> Real:
    s = 1 if r == 2 else x
    p = t if r == 0 else 1 if r == 1 else 1 + x
    q = 1 if r == 0 else t
    a = s * p
    y = s * q
    return ((1 - y) * (a + 2) * p if n == 0 else (1 + a) * (2 - y) * q if n == 1 else 1 + a if n == 2 else 1 - y if n == 3 else
        (p + q) * (a + 2 - y) if n == 4 else p * q * (a + 2) * (2 - y) if n == 5 else s if n == 6 else (a + y) * (a + 2 - y) if n == 7 else 1)
def fit(p: Nat, k: Nat) -> Real:
    return (1 if k == 1 else 0) if p == 0 else (real(k) - 1) / 2 if p == 1 else -1 if k == 1 else 1 / 2
@table(3, 9, 3, 3)
def stencil(r: Nat, n: Nat, p: Nat, q: Nat) -> Real:
    return sum(fit(p, i) * fit(q, k) * factor(r, n, real(i) - 1, k / 2) for i in range(3) for k in range(3))

# ---------------------------------------------------------------------------------------------------------------------
# 3. Unpacking the coefficients. The proof uses nothing about this part: any values of raw would be sound.
# Array q is a short sum of products of a column and a row, of integers of varying length, in nearly orthogonal bases.
# Arrays 0 to 5 are the two upper components of the even spinor on each patch. The others belong to the odd spinor.
def stream(n: Nat) -> Nat: ...
def start(q: Nat, k: Nat, side: Nat) -> Nat: ...
def ratio(q: Nat, k: Nat) -> Real: ...
def length(q: Nat, k: Nat, i: Nat) -> Nat: ...
def places(q: Nat, k: Nat) -> Nat: ...
def rank(q: Nat) -> Nat: ...
def height(q: Nat, l: Nat) -> Nat: ...
def kind(q: Nat) -> Nat: ...
def position(b: Nat, i: Nat) -> Nat: ...
def ordered(b: Nat) -> Nat: ...
def chainCount(b: Nat) -> Nat: ...
def chainStart(b: Nat, k: Nat) -> Nat: ...
def chainLength(b: Nat, k: Nat) -> Nat: ...

@table(256)
def byte(n: Nat) -> Real:
    return real(256) ** n
@table(arrays, angular + radial, ranks)
def integer(q: Nat, i: Nat, k: Nat) -> Real:
    n = length(q, k, i)
    side = 0 if i < angular else 1
    at = 0 if n == 0 else start(q, k, side) + sum(length(q, k, side * angular + m) for m in range(i - side * angular))
    return 0 if n == 0 else (sum(stream(at + m) * byte(m) for m in range(n)) - byte(n) / 2) / real(2) ** (places(q, k) if i < angular else 0)
# The rows are given in a basis of orthogonalised geometric sequences.
@table(arrays, angular, angular)
def geometric(q: Nat, l: Nat, k: Nat) -> Real:
    return ((0 if l == 0 else ratio(q, k) * geometric(q, l - 1, k)) + ((1 if l == 0 else 0) if k == 0 else
        (0 if l == 0 else geometric(q, l - 1, k - 1)) - ratio(q, k - 1) * geometric(q, l, k - 1)))
@table(arrays, angular, ranks)
def row(q: Nat, l: Nat, k: Nat) -> Real:
    return sum(geometric(q, l, n) * integer(q, n, k) for n in range(angular)) if k < rank(q) else 0
@table(arrays, angular, radial)
def unpacked(q: Nat, l: Nat, i: Nat) -> Real:
    return sum(row(q, l, k) * integer(q, angular + i, k) for k in range(rank(q))) if i < height(q, l) else 0

# Orthogonalising the radial functions in the order of position gives residues of Blaschke products.
def pole(b: Nat, i: Nat) -> Real:
    return rate(b, chain(b, i)) + (power(b, i) + 0.5 if b == 0 else 0)
@table(size(0), ordered(0))
def innerResidue(p: Nat, i: Nat) -> Real:
    return ((1 if i == 0 else -innerResidue(p, i - 1) * (pole(0, p) + pole(0, position(0, i - 1))))
        / (1 if position(0, i) == p else pole(0, position(0, i)) - pole(0, p)))
@table(chainCount(1), ordered(1), longest)
def outerResidue(k: Nat, i: Nat, n: Nat) -> Real:
    return 0 if chainLength(1, k) <= n else (((1 if n == 0 else 0) if i == 0 else
        (0 if n == 0 else outerResidue(k, i - 1, n - 1)) - (decay(k) + pole(1, position(1, i - 1))) * outerResidue(k, i - 1, n))
        - (0 if n == 0 else 0 if chain(1, position(1, i)) == k else outerResidue(k, i, n - 1))
        ) / (1 if chain(1, position(1, i)) == k else pole(1, position(1, i)) - decay(k))
@table(2, chains, radial)
def used(b: Nat, k: Nat, i: Nat) -> Nat:
    return sum(1 if chain(b, position(b, n)) == k else 0 for n in range(i + 1)) if i < ordered(b) else 0
def orthogonal(b: Nat, p: Nat, i: Nat) -> Real:
    n = used(b, chain(b, p), i) - power(b, p)
    return 0 if n == 0 or size(b) <= p else innerResidue(p, i) if b == 0 else outerResidue(chain(b, p), i, n - 1) / factorial(power(b, p))
@table(2, radial, radial)
def radialBasis(b: Nat, p: Nat, i: Nat) -> Real:
    return orthogonal(b, p, i) - (0 if i == 0 else orthogonal(b, p, i - 1))
@table(angular, angular)
def angularBasis(k: Nat, l: Nat) -> Real:
    n = l - (l + k) % 2
    return 0 if l < k else (-1) ** ((l + 1 - k) // 2) * choose(n, (n - k) // 2) * choose(n + k, n) / real(2) ** n
@table(arrays, angular, radial)
def halfExpanded(q: Nat, k: Nat, i: Nat) -> Real:
    return sum(angularBasis(k, k + l) * unpacked(q, k + l, i) for l in range(angular - k)) if i < height(q, k) else 0
@table(arrays, radial, angular)
def expanded(q: Nat, p: Nat, k: Nat) -> Real:
    return sum(radialBasis(kind(q), p, i) * halfExpanded(q, k, i) for i in range(height(q, k)))
def large(j: Nat, r: Nat, c: Nat, i: Nat, l: Nat) -> Real:
    return expanded(2 * r + c, i, l)

def largeT(j: Nat, r: Nat, c: Nat, i: Nat, l: Nat) -> Real:
    return (l + 1) * large(j, r, c, i, l + 1) if l + 1 < angular else 0
def largeX(j: Nat, r: Nat, c: Nat, i: Nat, l: Nat) -> Real:
    return ((power(r // 2, i) + rate(r // 2, chain(r // 2, i))) * large(j, r, c, i, l) if r // 2 == 0 else
        (power(r // 2, i + 1) * large(j, r, c, i + 1, l) if i + 1 < size(r // 2) else 0) - rate(r // 2, chain(r // 2, i)) * large(j, r, c, i, l))
@table(1, 3, 2, radial, angular)
def largeS(j: Nat, r: Nat, c: Nat, i: Nat, l: Nat) -> Real:
    return largeX(j, r, c, i, l) - (1 - r // 2) * ((c % 2 + l) * large(j, r, c, i, l) + largeT(j, r, c, i, l))
# The function (d = 0) and its derivatives by a (1) and y (2).
def largeJet(j: Nat, r: Nat, c: Nat, d: Nat, i: Nat, l: Nat) -> Real:
    return large(j, r, c, i, l) if d == 0 else 2 * largeT(j, r, c, i, l) if d == (1 if r == 0 else 2) else largeS(j, r, c, i, l)
def largeTimes(j: Nat, r: Nat, n: Nat, c: Nat, d: Nat, i: Nat, l: Nat) -> Real:
    return sum(stencil(r, n, p, q) * (largeJet(j, r, c, d, i - p, l - q) if p <= i and q <= l else 0) for p in range(3) for q in range(3))
def largeZ(j: Nat, r: Nat, c: Nat, i: Nat, l: Nat) -> Real:
    return largeTimes(j, r, 0, c, 1, i, l) - largeTimes(j, r, 1, c, 2, i, l)
@table(1, 3, 2, radial, angular)
def largeP(j: Nat, r: Nat, c: Nat, i: Nat, l: Nat) -> Real:
    return largeTimes(j, r, 2, c, 1, i, l) + largeTimes(j, r, 3, c, 2, i, l)
# Component c of r1 r2 alpha . p, applied to the spinor.
def largeDirac(j: Nat, r: Nat, c: Nat, i: Nat, l: Nat) -> Real:
    o = 2 - 2 * (c // 2)
    return (-1 if c < 2 else 1) * (largeP(j, r, o, i, l) - largeZ(j, r, o + 1, i, l) if c % 2 == 1 else
        largeZ(j, r, o, i, l) + 2 * largeTimes(j, r, 4, o + 1, 0, i, l) +
        sum(stencil(r, 5, p, q) * (largeP(j, r, o + 1, i - p, l - q) if p <= i and q <= l else 0) for p in range(3) for q in range(3)))

# The lower components are that divided by a polynomial. At each Chebyshev node in t, it is a quadratic in x. For each of
# its roots, the last few orthogonal functions are added so that every chain of powers can be divided exactly.
nodes = (angular - 6) // 2
@table(3, 2, radial, angular)
def numerator(r: Nat, c: Nat, i: Nat, l: Nat) -> Real:
    return largeDirac(0, r, c + 2, i, l)
@table(8 * nodes)
def cosine(n: Nat) -> Real:
    return cos(pi * n / (4 * nodes))
@table(nodes, angular)
def nodePower(n: Nat, l: Nat) -> Real:
    return cosine(2 * n + 1) ** l
@table(3, nodes, 2, 2, radial)
def parts(r: Nat, n: Nat, c: Nat, o: Nat, i: Nat) -> Real:
    return sum(numerator(r, c, i, 2 * l + o) * nodePower(n, 2 * l + o) for l in range(angular // 2))
# Problem m has node m // 4, the sign of m // 2 % 2, and root m % 2.
def dividend(r: Nat, m: Nat, c: Nat, i: Nat) -> Real:
    return parts(r, m // 4, c, 0, i) + (1 if m // 2 % 2 == 0 else -1) * parts(r, m // 4, c, 1, i)
def divisor(r: Nat, m: Nat, p: Nat) -> Real:
    return sum(((2 * mass + lowerBound * half / speed) * stencil(r, 7, p, q) + 2 * nu * stencil(r, 2, p, q))
        * (-1) ** (m // 2 * q) * nodePower(m // 4, q) for q in range(3))
@table(3, 4 * nodes)
def discriminant(r: Nat, m: Nat) -> Real:
    return sqrt(divisor(r, m, 1) ** 2 - 4 * divisor(r, m, 0) * divisor(r, m, 2))
# For a far root, the division runs upwards and uses the reciprocal.
def upwards(r: Nat, m: Nat) -> Nat:
    return m % 2 if r < 2 else 0
@table(3, 4 * nodes, longest)
def rootPower(r: Nat, m: Nat, n: Nat) -> Real:
    z = -(divisor(r, m, 1) + discriminant(r, m)) / 2
    return (divisor(r, m, 0) / z if m % 2 == 0 else divisor(r, m, 2) / z if r < 2 else z / divisor(r, m, 2)) ** n
@table(2, radial, chains)
def spare(b: Nat, p: Nat, k: Nat) -> Real:
    return orthogonal(b, p, ordered(b) - chainCount(b) + k) if k < chainCount(b) else 0
@table(3, 4 * nodes, chains, chains + 2)
def remainder(r: Nat, m: Nat, k: Nat, e: Nat) -> Real:
    b = r // 2
    return sum((spare(b, chainStart(b, k) + n, e) if e < chains else dividend(r, m, e - chains, chainStart(b, k) + n))
        * rootPower(r, m, n if upwards(r, m) == 0 else chainLength(b, k) - 1 - n) for n in range(chainLength(b, k)))
@table(3, 4 * nodes, chains, chains + 2)
def reduced(r: Nat, m: Nat, k: Nat, e: Nat) -> Real:
    return (0 if chainCount(r // 2) <= k else
        (remainder(r, m, k, e) - sum(reduced(r, m, k, n) * reduced(r, m, n, e) for n in range(e))) / reduced(r, m, e, e) if e < k else
        remainder(r, m, k, e) - sum(reduced(r, m, k, n) * reduced(r, m, n, e) for n in range(k)))
@table(3, 4 * nodes, 2, chains)
def amount(r: Nat, m: Nat, c: Nat, k: Nat) -> Real:
    last = chainCount(r // 2) - 1
    return 0 if last < k else (reduced(r, m, last - k, chains + c)
        - sum(reduced(r, m, last - k, last - n) * amount(r, m, c, n) for n in range(k))) / reduced(r, m, last - k, last - k)
@table(3, 4 * nodes, 2, radial)
def divisible(r: Nat, m: Nat, c: Nat, i: Nat) -> Real:
    return dividend(r, m, c, i) - sum(amount(r, m, c, k) * spare(r // 2, i, chainCount(r // 2) - 1 - k) for k in range(chainCount(r // 2)))
@table(3, 4 * nodes, 2, radial)
def quotient(r: Nat, m: Nat, c: Nat, n: Nat) -> Real:
    i = n if upwards(r, m) == 1 else radial - 1 - n
    return (0 if room(r // 2, i) < 6 else
        ((0 if n == 0 else quotient(r, m, c, n - 1)) - divisible(r, m, c, i)) * rootPower(r, m, 1) if upwards(r, m) == 1 else
        (0 if n == 0 else quotient(r, m, c, n - 1)) * rootPower(r, m, 1) + divisible(r, m, c, i + 1))
@table(3, 2, radial, 2, nodes)
def small(r: Nat, c: Nat, i: Nat, o: Nat, n: Nat) -> Real:
    return sum((-1) ** (m + m // 2 * o) * quotient(r, 4 * n + m, c, i if upwards(r, m) == 1 else radial - 1 - i) / discriminant(r, 4 * n + m)
        for m in range(4))
@table(2 * nodes, 2 * nodes)
def chebyshev(l: Nat, k: Nat) -> Real:
    return (0 if k < l or (k + l) % 2 == 1 else 1 / 2 if k == 0 else
        (-1) ** ((k - l) // 2) * real(2) ** l * k * choose((k + l) // 2, l) / (k + l))
@table(2 * nodes, nodes)
def interpolate(l: Nat, n: Nat) -> Real:
    return sum(chebyshev(l, k) * cosine(k * (2 * n + 1) % (8 * nodes)) for k in range(2 * nodes)) / nodes
@table(3, 2, radial, 2 * nodes)
def lower(r: Nat, c: Nat, i: Nat, l: Nat) -> Real:
    return 0 if room(r // 2, i) < 6 else sum(interpolate(l, n) * small(r, c, i, l % 2, n) for n in range(nodes))
def raw(j: Nat, r: Nat, c: Nat, i: Nat, l: Nat) -> Real:
    return expanded(6 + 4 * r + c, i, l) if j == 1 else large(j, r, c, i, l) if c < 2 else lower(r, c - 2, i, l)

# ---------------------------------------------------------------------------------------------------------------------
# 4. The trial spinor of parity j. Its components c = 0, 1, 2, 3 are made exactly continuous.
def odd(j: Nat, c: Nat) -> Real:
    return 1 if (j + (c + 1) // 2) % 2 == 1 else 0
def masked(j: Nat, r: Nat, c: Nat, i: Nat, l: Nat) -> Real:
    return raw(j, r, c, i, l) if 6 <= room(r // 2, i) and l + 6 < angular else 0
@table(trials, 3, 4, radial)
def topFix(j: Nat, r: Nat, c: Nat, i: Nat) -> Real:
    return sum((1 if r == 1 else 0) * masked(j, 2 * (r // 2), c, i, l) - (0 if r == 0 else 1 if r == 1 else odd(j, c)) * masked(j, r, c, i, l)
        for l in range(angular))
def topped(j: Nat, r: Nat, c: Nat, i: Nat, l: Nat) -> Real:
    return masked(j, r, c, i, l) + (topFix(j, r, c, i) if l == 0 else 0)
@table(trials, 3, 4, angular)
def rim(j: Nat, r: Nat, c: Nat, l: Nat) -> Real:
    return sum((1 if r // 2 == 0 or power(r // 2, i) == 0 else 0) * topped(j, r, c, i, l) for i in range(size(r // 2)))
def rimFix(j: Nat, r: Nat, c: Nat, l: Nat) -> Real:
    return (-odd(j, c) * (rim(j, 0, c, l) if r == 0 else sum(rim(j, 0, c, k) for k in range(angular)) if l == 0 else 0)
        + (rim(j, 1, c, l) - rim(j, 2, c, l) if r == 2 else 0))
def coef(j: Nat, r: Nat, c: Nat, i: Nat, l: Nat) -> Real:
    return topped(j, r, c, i, l) + (rimFix(j, r, c, l) if i == 0 else 0)

def coefT(j: Nat, r: Nat, c: Nat, i: Nat, l: Nat) -> Real:
    return (l + 1) * coef(j, r, c, i, l + 1) if l + 1 < angular else 0
def coefX(j: Nat, r: Nat, c: Nat, i: Nat, l: Nat) -> Real:
    return ((power(r // 2, i) + rate(r // 2, chain(r // 2, i))) * coef(j, r, c, i, l) if r // 2 == 0 else
        (power(r // 2, i + 1) * coef(j, r, c, i + 1, l) if i + 1 < size(r // 2) else 0) - rate(r // 2, chain(r // 2, i)) * coef(j, r, c, i, l))
@table(trials, 3, 4, radial, angular)
def coefS(j: Nat, r: Nat, c: Nat, i: Nat, l: Nat) -> Real:
    return coefX(j, r, c, i, l) - (1 - r // 2) * ((c % 2 + l) * coef(j, r, c, i, l) + coefT(j, r, c, i, l))
# The function (d = 0) and its derivatives by a (1) and y (2).
def coefJet(j: Nat, r: Nat, c: Nat, d: Nat, i: Nat, l: Nat) -> Real:
    return coef(j, r, c, i, l) if d == 0 else 2 * coefT(j, r, c, i, l) if d == (1 if r == 0 else 2) else coefS(j, r, c, i, l)
def coefTimes(j: Nat, r: Nat, n: Nat, c: Nat, d: Nat, i: Nat, l: Nat) -> Real:
    return sum(stencil(r, n, p, q) * (coefJet(j, r, c, d, i - p, l - q) if p <= i and q <= l else 0) for p in range(3) for q in range(3))
def coefZ(j: Nat, r: Nat, c: Nat, i: Nat, l: Nat) -> Real:
    return coefTimes(j, r, 0, c, 1, i, l) - coefTimes(j, r, 1, c, 2, i, l)
@table(trials, 3, 4, radial, angular)
def coefP(j: Nat, r: Nat, c: Nat, i: Nat, l: Nat) -> Real:
    return coefTimes(j, r, 2, c, 1, i, l) + coefTimes(j, r, 3, c, 2, i, l)
# Component c of r1 r2 alpha . p, applied to the spinor.
def coefDirac(j: Nat, r: Nat, c: Nat, i: Nat, l: Nat) -> Real:
    o = 2 - 2 * (c // 2)
    return (-1 if c < 2 else 1) * (coefP(j, r, o, i, l) - coefZ(j, r, o + 1, i, l) if c % 2 == 1 else
        coefZ(j, r, o, i, l) + 2 * coefTimes(j, r, 4, o + 1, 0, i, l) +
        sum(stencil(r, 5, p, q) * (coefP(j, r, o + 1, i - p, l - q) if p <= i and q <= l else 0) for p in range(3) for q in range(3)))

# ---------------------------------------------------------------------------------------------------------------------
# 5. Its residual, three integrals, and Temple's inequality. Component 4 is a simple function that bounds the norm below.
def simple(j: Nat, r: Nat) -> Real: ...

@table(trials)
def level(j: Nat) -> Real:
    return (lowerBound if j == 0 else oddBound) * half / speed
@table(trials, 3, 5, radial, angular)
def resid(j: Nat, r: Nat, c: Nat, i: Nat, l: Nat) -> Real:
    return (((simple(j, r) if l == 0 else 0) if i == 0 else 0) if c == 4 else coefDirac(j, r, c, i, l)
        - (level(j) if c < 2 else 2 * mass + level(j)) * coefTimes(j, r, 7, c, 0, i, l) - 2 * nu * coefTimes(j, r, 2, c, 0, i, l))
def residTimes(j: Nat, r: Nat, n: Nat, c: Nat, i: Nat, l: Nat) -> Real:
    return sum(stencil(r, n, p, q) * (resid(j, r, c, i - p, l - q) if p <= i and q <= l else 0) for p in range(3) for q in range(3))
@table(trials, 3, 5, angular, radial)
def weighted(j: Nat, r: Nat, c: Nat, l: Nat, i: Nat) -> Real:
    return residTimes(j, r, 7 if c == 4 else 5 if c % 2 == 1 else 8, c, i, l)
@table(2, radial, radial)
def moment(b: Nat, i: Nat, k: Nat) -> Real:
    n = power(b, i) + power(b, k)
    z = rate(b, chain(b, i)) + rate(b, chain(b, k))
    return 1 / (n + z + 1) if b == 0 else factorial(n) / z ** (n + 1)
@table(trials, 3, 5, radial, angular)
def gram(j: Nat, r: Nat, c: Nat, i: Nat, l: Nat) -> Real:
    return sum(moment(r // 2, i, k) * weighted(j, r, c, l, k) for k in range(size(r // 2))) if i < size(r // 2) else 0
@table(trials, 3, 5, radial, angular)
def dual(j: Nat, r: Nat, c: Nat, i: Nat, l: Nat) -> Real:
    return sum(gram(j, r, c, i, k) / (l + k + 1) if (l + k) % 2 == 0 else 0 for k in range(angular))
@table(trials, 3, 5)
def meanPart(j: Nat, r: Nat, c: Nat) -> Real:
    return sum((2 * coefTimes(j, r, 6, 0, 0, i, l) - residTimes(j, r, 6, 4, i, l) if c == 4 else coefTimes(j, r, 6, c, 0, i, l))
        * dual(j, r, c, i, l) for i in range(size(r // 2)) for l in range(angular))
@table(trials, 3, 4)
def squarePart(j: Nat, r: Nat, c: Nat) -> Real:
    return sum(resid(j, r, c, i, l) * dual(j, r, c, i, l) for i in range(size(r // 2)) for l in range(angular))
def meanValue(j: Nat) -> Real:
    return sum(meanPart(j, r, c) for r in range(3) for c in range(4))
def squareBound(j: Nat) -> Real:
    return sum(squarePart(j, r, c) for r in range(3) for c in range(4))
def normBound(j: Nat) -> Real:
    return sum(meanPart(j, r, 4) for r in range(3))

printed = sum(show(meanValue(j) if k == 0 else normBound(j)) for j in range(trials) for k in range(2))
printedParts = sum(show(squarePart(j, r, c)) for j in range(trials) for r in range(3) for c in range(4))
printedRounding = show(meanValue(0) + squareBound(0) - meanValue(0) - squareBound(0))

# Temple's inequality, and then the upper bound.
assert all(0 < 2 * mass + level(j) and level(j) < gapEnergy and (j == 0 or level(0) < level(j))
    and squareBound(j) / (gapEnergy - level(j)) < meanValue(j)
    and meanValue(j) + squareBound(j) / (2 * mass + level(j)) < (gapEnergy - level(j)) * normBound(j) for j in range(trials))
assert (level(0) < upperBound * half / speed
    and meanValue(0) + squareBound(0) / (2 * mass + level(0)) < (upperBound * half / speed - level(0)) * normBound(0))
```

The certificate's arrays, by value or by size: chain: 2 × 876; power: 2 × 876; room: 2 × 876; size = [684, 876]; decay: 14; stream: 19773413; start: 6 × 213 × 2; places: 6 × 213; length: 6 × 213 × 1220; rank = [189, 188, 181, 181, 213, 213]; height: 6 × 344; kind = [0, 0, 0, 0, 1, 1]; ratio: 6 × 344; position: 2 × 876; ordered = [614, 811]; chainCount = [14, 13]; chainStart: 2 × 14; chainLength = [[324, 49, 25, 70, 16, 33, 13, 25, 17, 13, 10, 8, 7, 4], [36, 66, 67, 66, 67, 67, 66, 68, 65, 67, 64, 63, 49, 0]]; simple = [[0.34378241072153504, 0.22939779259464965, 0.1341131593694534]]; gapData: 7; multiplier: 7 × 4 × 4; cells = [8, 4]; edge: 2 × 20.

The calls to `show` printed:

```text
[1.701315581210526946901138e-495 +/- 2.07e-508]
[0.2036749567577026933113231 +/- 3.82e-26]
[6.508917571017944991506327e-499 +/- 1.07e-502]
[2.519380532115858491860232e-498 +/- 1.81e-502]
[2.011486675520757038535693e-504 +/- 1.95e-507]
[4.185340221294555002947e-516 +/- 5.05e-508]
[4.138748228694870717717817e-498 +/- 2.39e-524]
[1.074789611444731037097897e-497 +/- 2.73e-522]
[1.773806677668445694535193e-503 +/- 1.27e-528]
[1.841063505091111971082013e-503 +/- 1.18e-528]
[3.711212223882904629124532e-500 +/- 3.38e-525]
[3.419634801205906844461057e-497 +/- 4.70e-522]
[8.551364185233490616786650e-502 +/- 3.12e-527]
[2.556180271703108169321810e-503 +/- 2.76e-528]
[+/- 5.75e-502]
```

## Proof

Comments that start with `-->` or `/->` are Lean's own output: what is new in the first goal and its hypotheses before the next tactic, apart from very long entries. In them, … is a subterm that hasn't changed since that goal or hypothesis was last shown.

```lean
set_option maxHeartbeats 1000000
set_option maxRecDepth 10000
noncomputable section
namespace TwoCentre
open MeasureTheory Set Filter Topology Real
open scoped Quaternion RealInnerProductSpace

/-! ## Scaled quaternionic form of the problem, and Temple's argument -/
section HasInt
variable {α : Type*} [MeasurableSpace α] {μ : Measure α} {f g : α → ℝ} {v w : ℝ}
/-- `f` is integrable, with integral `v`. -/
def HI (μ : Measure α) (f : α → ℝ) (v : ℝ) : Prop := Integrable f μ ∧ ∫ x, f x ∂μ = v
lemma HI.add (h : HI μ f v) (k : HI μ g w) : HI μ (fun x => f x + g x) (v + w) :=
  ⟨h.1.add k.1, by rw [integral_add h.1 k.1, h.2, k.2]⟩
lemma HI.sub (h : HI μ f v) (k : HI μ g w) : HI μ (fun x => f x - g x) (v - w) :=
  ⟨h.1.sub k.1, by rw [integral_sub h.1 k.1, h.2, k.2]⟩
lemma HI.mul (h : HI μ f v) (c : ℝ) : HI μ (fun x => c * f x) (c * v) :=
  ⟨h.1.const_mul c, by rw [integral_const_mul, h.2]⟩
lemma HI.zero : HI μ (fun _ => 0) 0 := ⟨integrable_zero _ _ _, by simp⟩
lemma HI.le_ae (h : HI μ f v) (k : HI μ g w) (l : ∀ᵐ x ∂μ, f x ≤ g x) : v ≤ w :=
  h.2 ▸ k.2 ▸ integral_mono_ae h.1 k.1 l
lemma HI.le (h : HI μ f v) (k : HI μ g w) (l : ∀ x, f x ≤ g x) : v ≤ w := h.le_ae k (ae_of_all _ l)
lemma HI.congr_ae (h : HI μ f v) (l : ∀ᵐ x ∂μ, f x = g x) : HI μ g v :=
  ⟨h.1.congr l, (integral_congr_ae l).symm.trans h.2⟩
lemma HI.congr (h : HI μ f v) (l : ∀ x, f x = g x) : HI μ g v := h.congr_ae (ae_of_all _ l)
lemma HI.val (h : HI μ f v) (l : v = w) : HI μ f w := l ▸ h
lemma HI.sum {ι} (s : Finset ι) {f : ι → α → ℝ} {v : ι → ℝ} (h : ∀ i ∈ s, HI μ (f i) (v i)) :
    HI μ (fun x => ∑ i ∈ s, f i x) (∑ i ∈ s, v i) := …  -- left out, as it's much like another proof
end HasInt

def qv (a b c d : ℝ) : ℍ := ⟨a, b, c, d⟩
@[simp] lemma qv_re (a b c d) : (qv a b c d).re = a := rfl
@[simp] lemma qv_i (a b c d) : (qv a b c d).imI = b := rfl
@[simp] lemma qv_j (a b c d) : (qv a b c d).imJ = c := rfl
@[simp] lemma qv_k (a b c d) : (qv a b c d).imK = d := rfl
abbrev qi := qv 0 1 0 0
abbrev qj := qv 0 0 1 0
abbrev qk := qv 0 0 0 1
lemma qinner (a b : ℍ) : ⟪a, b⟫ = a.re * b.re + a.imI * b.imI + a.imJ * b.imJ + a.imK * b.imK := by
  simp [Quaternion.inner_def]
lemma qnorm (a : ℍ) : ‖a‖ ^ 2 = a.re ^ 2 + a.imI ^ 2 + a.imJ ^ 2 + a.imK ^ 2 := by
  rw [← real_inner_self_eq_norm_sq, qinner]; /-> ⊢ a.re * a.re + a.imI * a.imI + a.imJ * a.imJ + a.imK * a.imK = a.re ^ 2 + a.imI ^ 2 + a.imJ ^ 2 + a.imK ^ 2 -/ ring
open Quaternion in
macro "qsimp" : tactic => `(tactic| simp only [qinner, qnorm, qv_re, qv_i, qv_j, qv_k, re_mul, imI_mul, imJ_mul, imK_mul,
  re_add, imI_add, imJ_add, imK_add, re_sub, imI_sub, imJ_sub, imK_sub, re_neg, imI_neg, imJ_neg, imK_neg,
  re_zero, imI_zero, imJ_zero, imK_zero,
  re_smul, imI_smul, imJ_smul, imK_smul, smul_eq_mul, zero_mul, mul_zero, one_mul, add_zero, zero_add, sub_zero, zero_sub])

def ee (k : Fin 3) : Space := EuclideanSpace.single k 1
def slash (L : Space →L[ℝ] ℍ) : ℍ := qi * L (ee 0) + qj * L (ee 1) + qk * L (ee 2)
/-- `σ · p` on two-spinors, which are written as quaternions. -/
def Dir (f : Space → ℍ) (x : Space) : ℍ := slash (fderiv ℝ f x)
def W (x : Space) : ℝ := ‖x - ee 2‖⁻¹ + ‖x + ee 2‖⁻¹
lemma W_nonneg (x) : 0 ≤ W x := by unfold W; /-> ⊢ 0 ≤ ‖x - ee 2‖⁻¹ + ‖x + ee 2‖⁻¹ -/ positivity
@[fun_prop] lemma W_meas : Measurable W := by unfold W; /-> ⊢ Measurable fun x => ‖x - ee 2‖⁻¹ + ‖x + ee 2‖⁻¹ -/ fun_prop
lemma neg_r1 (x : Space) : ‖-x - ee 2‖ = ‖x + ee 2‖ := by rw [← norm_neg]; congr 1; /-> ⊢ -(-x - ee 2) = x + ee 2 -/ abel
lemma neg_r2 (x : Space) : ‖-x + ee 2‖ = ‖x - ee 2‖ := by rw [← norm_neg]; congr 1; /-> ⊢ -(-x + ee 2) = x - ee 2 -/ abel
lemma W_neg (x) : W (-x) = W x := by unfold W; /-> ⊢ ‖-x - ee 2‖⁻¹ + ‖-x + ee 2‖⁻¹ = ‖x - ee 2‖⁻¹ + ‖x + ee 2‖⁻¹ -/ rw [neg_r1, neg_r2, add_comm]
lemma ae_off : ∀ᵐ x : Space, x - ee 2 ≠ 0 ∧ x + ee 2 ≠ 0 := by
  filter_upwards [volume.ae_ne (ee 2), volume.ae_ne (-ee 2)] with x a b
  --> x : Space;  a : x ≠ ee 2;  b : x ≠ -ee 2
  exact ⟨sub_ne_zero.2 a, fun h => b (eq_neg_of_add_eq_zero_left h)⟩

structure Test (f : Space → ℍ) : Prop where
  sm : ContDiff ℝ (⊤ : ℕ∞) f
  cs : HasCompactSupport f
def Par (s : ℝ) (f : Space → ℍ) : Prop := ∀ x, f (-x) = s • f x
def Res (ν c : ℝ) (f g : Space → ℍ) (x : Space) : ℍ := Dir g x - (c + ν * W x) • f x
def ip (f g : Space → ℍ) : ℝ := ∫ x, ⟪f x, g x⟫
def Bf (ν m e : ℝ) (f g : Space → ℍ) : ℝ :=
  ∫ x, 2 * ⟪g x, Dir f x⟫ - (2 * m + e + ν * W x) * ‖g x‖ ^ 2 - (e + ν * W x) * ‖f x‖ ^ 2
def Qd (ν m e : ℝ) (f : Space → ℍ) (x : Space) : ℝ := ‖Dir f x‖ ^ 2 / (2 * m + e + ν * W x) - (e + ν * W x) * ‖f x‖ ^ 2
def Qf (ν m e : ℝ) (f : Space → ℍ) : ℝ := ∫ x, Qd ν m e f x

lemma W_L2 {K : Set Space} (hK : IsCompact K) : MemLp (K.indicator W) 2 := by
  have h0 : LocallyIntegrable (fun x : Space => ‖x‖⁻¹ ^ 2) :=
    locallyIntegrable_of_norm_le_rpow (C := 1) (α := 2) (by simp) (by simp; /-> ⊢ 2 < 3 -/ norm_num)
      (ae_of_all _ fun x => by rw [rpow_neg (norm_nonneg _)]; simp) (Measurable.aestronglyMeasurable (by fun_prop))
  have h1 (a : Space) : MemLp (fun x : Space => ‖x + a‖⁻¹) 2 (volume.restrict K) := by
    rw [memLp_two_iff_integrable_sq (Measurable.aestronglyMeasurable (by fun_prop))]
    --> ⊢ Integrable (fun x => ‖x + a‖⁻¹ ^ 2) (volume.restrict K)
    exact ((measurePreserving_add_right volume a).integrableOn_image (measurableEmbedding_addRight a)).1
      (h0.integrableOn_isCompact (hK.image (by fun_prop)))
  rw [memLp_indicator_iff_restrict hK.measurableSet]
  --> ⊢ MemLp W 2 (volume.restrict K)
  exact (h1 (-ee 2)).add (h1 (ee 2))

section
variable {f g ψ χ : Space → ℍ} {ν m e s : ℝ}
lemma Test.diff (h : Test f) (x) : HasFDerivAt f (fderiv ℝ f x) x := (h.sm.differentiable (by simp) x).hasFDerivAt
lemma Test.add (h : Test f) (k : Test g) : Test fun x => f x + g x := ⟨h.sm.add k.sm, h.cs.add k.cs⟩
lemma Test.sub (h : Test f) (k : Test g) : Test fun x => f x - g x := ⟨h.sm.sub k.sm, h.cs.sub k.cs⟩
lemma Test.mul (h : Test f) (q : ℍ) : Test fun x => f x * q := ⟨h.sm.mul contDiff_const, h.cs.mul_right⟩
lemma Test.lmul (h : Test f) (q : ℍ) : Test fun x => q * f x := ⟨contDiff_const.mul h.sm, h.cs.mul_left⟩
lemma Test.smul (h : Test f) {c : Space → ℝ} (k : ContDiff ℝ (⊤ : ℕ∞) c) : Test fun x => c x • f x :=
  ⟨k.smul h.sm, h.cs.mono fun x hx e => hx (by simp [e])⟩
lemma Test.flip (h : Test f) : Test fun x => f (-x) := ⟨h.sm.comp contDiff_neg, h.cs.comp_homeomorph (Homeomorph.neg _)⟩
lemma Test.pd (h : Test f) (v) : Test fun x => fderiv ℝ f x v :=
  ⟨(h.sm.fderiv_right (by simp)).clm_apply contDiff_const, h.cs.fderiv_apply ℝ v⟩
lemma Test.dir (h : Test f) : Test (Dir f) := (((h.pd _).lmul _).add ((h.pd _).lmul _)).add ((h.pd _).lmul _)
lemma Test.L2 (h : Test f) : MemLp f 2 := h.sm.continuous.memLp_of_hasCompactSupport h.cs
lemma Test.pot (h : Test f) (ν c : ℝ) : MemLp (fun x => (c + ν * W x) • f x) 2 := by
  obtain ⟨C, hC⟩ := h.sm.continuous.bounded_above_of_compact_support h.cs
  --> C : ℝ;  hC : ∀ (x : Space), ‖f x‖ ≤ C
  have : MemLp (fun x => W x • f x) 2 := by
    refine (W_L2 h.cs).of_le_mul (c := C) (W_meas.aestronglyMeasurable.smul h.L2.1) (ae_of_all _ fun x => ?_)
    --> x : Space  ⊢ ‖W x • f x‖ ≤ C * ‖(tsupport f).indicator W x‖
    by_cases hx : x ∈ tsupport f
    --> hx : x ∈ tsupport f
    · rw [indicator_of_mem hx, norm_smul, mul_comm]; gcongr; /-> ⊢ ‖f x‖ ≤ C -/ exact hC x
    --> hx : x ∉ tsupport f
    · simp [hx, image_eq_zero_of_notMem_tsupport hx]
  simp only [add_smul, mul_smul]
  --> ⊢ MemLp (fun x => c • f x + ν • W x • f x) 2 volume
  exact (h.L2.const_smul c).add (this.const_smul ν)
lemma Test.res (h : Test f) (k : Test g) (ν c) : MemLp (Res ν c f g) 2 := k.dir.L2.sub (h.pot ν c)
lemma hip (h : MemLp f 2) (k : MemLp g 2) : HI volume (fun x => ⟪f x, g x⟫) (ip f g) :=
  ⟨(h.norm.integrable_mul k.norm).mono' (h.1.inner k.1) (ae_of_all _ fun x => norm_inner_le_norm _ _), rfl⟩
lemma Dir_add (h : Test f) (k : Test g) (x) : Dir (fun x => f x + g x) x = Dir f x + Dir g x := by
  rw [Dir, ((h.diff x).fun_add (k.diff x)).fderiv]; simp [Dir, slash, mul_add]; /-> ⊢ qi * (fderiv ℝ f x) (ee 0) + qi * (fderiv ℝ g x) (ee 0) + (qj * (fderiv ℝ f x) (ee 1) + qj * (fderiv ℝ g x) (ee 1)) + (qk * (fderiv ℝ f x) (ee 2) + qk * (fderiv ℝ g x) (ee 2)) = qi * (fderiv ℝ f x) (ee 0) + qj * (fderiv ℝ f x) (ee 1) + qk * (fderiv ℝ f x) (ee 2) + (qi * (fderiv ℝ g x) (ee 0) + qj * (fderiv ℝ g x) (ee 1) + qk * (fderiv ℝ g x) (ee 2)) -/ abel
lemma Dir_mul (h : Test f) (q x) : Dir (fun x => f x * q) x = Dir f x * q := by
  rw [Dir, ((h.diff x).mul_const' q).fderiv]; /-> ⊢ slash (MulOpposite.op q • fderiv ℝ f x) = Dir f x * q -/ simp [Dir, slash, add_mul, mul_assoc]
lemma Dir_smul (h : Test f) (c : ℝ) (x) : Dir (fun x => c • f x) x = c • Dir f x := by
  rw [Dir, ((h.diff x).fun_const_smul c).fderiv]; /-> ⊢ slash (c • fderiv ℝ f x) = c • Dir f x -/ simp [Dir, slash]
lemma Dir_flip (h : Test f) (x) : Dir (fun x => f (-x)) x = -Dir f (-x) := by
  have : HasFDerivAt (fun x => f (-x)) _ x := (h.diff (-x)).comp x (hasFDerivAt_id x).neg
  --> this : HasFDerivAt (fun x => f (-x)) (fderiv ℝ f (-x) ∘SL (-ContinuousLinearMap.id ℝ Space)) x
  rw [Dir, this.fderiv]; simp [Dir, slash]; /-> ⊢ -(qi * (fderiv ℝ f (-x)) (ee 0)) + -(qj * (fderiv ℝ f (-x)) (ee 1)) + -(qk * (fderiv ℝ f (-x)) (ee 2)) = -(qk * (fderiv ℝ f (-x)) (ee 2)) + (-(qj * (fderiv ℝ f (-x)) (ee 1)) + -(qi * (fderiv ℝ f (-x)) (ee 0))) -/ abel
lemma Dir_symm (h : Test f) (k : Test g) : HI volume (fun x => ⟪f x, Dir g x⟫ - ⟪Dir f x, g x⟫) 0 := by
  have a (q : ℍ) (v) : HI volume (fun x => ⟪f x, q * fderiv ℝ g x v⟫ + ⟪fderiv ℝ f x v, q * g x⟫) 0 := by
    have l := k.lmul q
    --> l : Test fun x => q * g x
    have a := hip h.L2 (l.pd v).L2
    --> a : HI volume (fun x => ⟪f x, (fderiv ℝ (fun x => q * g x) x) v⟫) (ip f fun x => (fderiv ℝ (fun x => q * g x) x) v)
    have b := hip (h.pd v).L2 l.L2
    --> b : HI volume (fun x => ⟪(fderiv ℝ f x) v, q * g x⟫) (ip (fun x => (fderiv ℝ f x) v) fun x => q * g x)
    refine ((a.add b).val ?_).congr fun x => by rw [((k.diff x).const_mul q).fderiv]; /-> x : Space  ⊢ ⟪f x, (q • fderiv ℝ g x) v⟫ + ⟪(fderiv ℝ f x) v, q * g x⟫ = … -/ rfl
    --> ⊢ ((ip f fun x => (fderiv ℝ (fun x => q * g x) x) v) + ip (fun x => (fderiv ℝ f x) v) fun x => q * g x) = 0
    exact add_eq_zero_iff_eq_neg.2 (integral_bilinear_fderiv_right_eq_neg_left_of_integrable (B := innerSL ℝ) b.1 a.1
      (hip h.L2 l.L2).1 (fun x _ => (h.diff x).differentiableAt) fun x _ => (l.diff x).differentiableAt)
  refine ((((a qi (ee 0)).add (a qj (ee 1))).add (a qk (ee 2))).val (by simp)).congr fun x => ?_
  --> x : Space
  --> ⊢ ⟪f x, qi * (fderiv ℝ g x) (ee 0)⟫ + ⟪(fderiv ℝ f x) (ee 0), qi * g x⟫ + (⟪f x, qj * (fderiv ℝ g x) (ee 1)⟫ + ⟪(fderiv ℝ f x) (ee 1), qj * g x⟫) + (⟪f x, qk * (fderiv ℝ g x) (ee 2)⟫ + ⟪(fderiv ℝ f x) (ee 2), qk * g x⟫) = ⟪f x, Dir g x⟫ - ⟪Dir f x, g x⟫
  unfold Dir slash; qsimp; ring
lemma hB (h : Test f) (k : Test g) (ν m e) : HI volume (fun x =>
    2 * ⟪g x, Dir f x⟫ - (2 * m + e + ν * W x) * ‖g x‖ ^ 2 - (e + ν * W x) * ‖f x‖ ^ 2) (Bf ν m e f g) :=
  ⟨(((((hip k.L2 h.dir.L2).mul 2).sub (hip k.L2 (k.pot ν (2 * m + e)))).sub (hip h.L2 (h.pot ν e))).congr
    fun x => by simp [inner_smul_right]).1, rfl⟩
lemma den_ge (hν : 0 ≤ ν) (c x) : c ≤ c + ν * W x := by nlinarith [W_nonneg x]
lemma hQ (h : Test f) (hν : 0 ≤ ν) (he : 0 < 2 * m + e) : HI volume (Qd ν m e f) (Qf ν m e f) := by
  refine ⟨Integrable.sub ?_ ((hip h.L2 (h.pot ν e)).congr fun x => by simp [inner_smul_right]).1, rfl⟩
  --> ⊢ Integrable (fun x => ‖Dir f x‖ ^ 2 / (2 * m + e + ν * W x)) volume
  refine ((hip h.dir.L2 h.dir.L2).1.div_const (2 * m + e)).mono'
    ((h.dir.sm.continuous.norm.pow 2).measurable.div (by fun_prop)).aestronglyMeasurable (ae_of_all _ fun x => ?_)
  --> x : Space  ⊢ ‖‖Dir f x‖ ^ 2 / (2 * m + e + ν * W x)‖ ≤ ⟪Dir f x, Dir f x⟫ / (2 * m + e)
  have := W_nonneg x
  --> this : 0 ≤ W x
  rw [norm_of_nonneg (by positivity), real_inner_self_eq_norm_sq]
  --> ⊢ ‖Dir f x‖ ^ 2 / (2 * m + e + ν * W x) ≤ ‖Dir f x‖ ^ 2 / (2 * m + e)
  exact div_le_div_of_nonneg_left (by positivity) he (den_ge hν _ _)
lemma Q_mono {e'} (h : Test f) (hν : 0 ≤ ν) (he : 0 < 2 * m + e) (l : e ≤ e') : Qf ν m e' f ≤ Qf ν m e f :=
  (hQ h hν (by linarith)).le (hQ h hν he) fun x => by have := W_nonneg x; unfold Qd; /-> this : 0 ≤ W x  ⊢ ‖Dir f x‖ ^ 2 / (2 * m + e' + ν * W x) - (e' + ν * W x) * ‖f x‖ ^ 2 ≤ ‖Dir f x‖ ^ 2 / (2 * m + e + ν * W x) - (e + ν * W x) * ‖f x‖ ^ 2 -/ gcongr

/-- Smooth lower components come arbitrarily close to the supremum. -/
lemma near_sup (h : Test f) (hν : 0 ≤ ν) (he : 0 < 2 * m + e) {b} (hb : b < Qf ν m e f) :
    ∃ g, Test g ∧ b < Bf ν m e f g := by
  let d (x) := 2 * m + e + ν * W x
  have hd (x) : 0 < d x := he.trans_le (den_ge hν _ _)
  let D (t : ℝ) (x : Space) := 2 * m + e + ν * ((√(‖x - ee 2‖ ^ 2 + t))⁻¹ + (√(‖x + ee 2‖ ^ 2 + t))⁻¹)
  have hD (t x) : 2 * m + e ≤ D t x := le_add_of_nonneg_right (by positivity)
  have ht (n : ℕ) : Test fun x => (D (1 / (n + 1)) x)⁻¹ • Dir f x := by
    have (a : Space) : ContDiff ℝ (⊤ : ℕ∞) fun x : Space => (√(‖x + a‖ ^ 2 + 1 / (n + 1)))⁻¹ :=
      ((((contDiff_id.add contDiff_const).norm_sq ℝ).add contDiff_const).sqrt fun x => by positivity).inv fun x => by positivity
    exact h.dir.smul ((contDiff_const.add (contDiff_const.mul ((this (-ee 2)).add (this _)))).inv
      fun x => (he.trans_le (hD _ x)).ne')
  have : Tendsto (fun n : ℕ => Bf ν m e f fun x => (D (1 / (n + 1)) x)⁻¹ • Dir f x) atTop (𝓝 (Qf ν m e f)) := by
    have a := hip h.dir.L2 h.dir.L2
    --> a : HI volume (fun x => ⟪Dir f x, Dir f x⟫) (ip (Dir f) (Dir f))
    refine tendsto_integral_of_dominated_convergence _ (fun n => (hB h (ht n) ν m e).1.1)
      (((a.mul (2 * (2 * m + e)⁻¹)).add ((hip h.dir.L2 (h.dir.pot ν (2 * m + e))).mul ((2 * m + e)⁻¹ ^ 2))).1.add
        (hip h.L2 (h.pot ν e)).1.norm) (fun n => ae_of_all _ fun x => ?_) ?_
    --> n : ℕ;  x : Space
    --> ⊢ ‖2 * ⟪(fun x => (D (1 / (↑n + 1)) x)⁻¹ • Dir f x) x, Dir f x⟫ - (2 * m + e + ν * W x) * ‖(fun x => (D (1 / (↑n + 1)) x)⁻¹ • Dir f x) x‖ ^ 2 - (e + ν * W x) * ‖f x‖ ^ 2‖ ≤ ((fun x => 2 * (2 * m + e)⁻¹ * ⟪Dir f x, Dir f x⟫ + (2 * m + e)⁻¹ ^ 2 * ⟪Dir f x, (2 * m + e + ν * W x) • Dir f x⟫) + fun a => ‖⟪f a, (e + ν * W a) • f a⟫‖) x
    · have h1 := inv_anti₀ he (hD (1 / (n + 1)) x)
      --> h1 : (D (1 / (↑n + 1)) x)⁻¹ ≤ (2 * m + e)⁻¹
      have h2 := inv_pos.2 (he.trans_le (hD (1 / (n + 1)) x))
      --> h2 : 0 < (D (1 / (↑n + 1)) x)⁻¹
      beta_reduce
      --> ⊢ ‖2 * ⟪(D (1 / (↑n + 1)) x)⁻¹ • Dir f x, Dir f x⟫ - (2 * m + e + ν * W x) * ‖(D (1 / (↑n + 1)) x)⁻¹ • Dir f x‖ ^ 2 - (e + ν * W x) * ‖f x‖ ^ 2‖ ≤ …
      generalize (D (1 / (n + 1)) x)⁻¹ = w at h1 h2 ⊢
      --> w : ℝ;  h1 : w ≤ (2 * m + e)⁻¹;  h2 : 0 < w
      --> ⊢ ‖2 * ⟪w • Dir f x, Dir f x⟫ - (2 * m + e + ν * W x) * ‖w • Dir f x‖ ^ 2 - (e + ν * W x) * ‖f x‖ ^ 2‖ ≤ …
      have := W_nonneg x
      --> this : 0 ≤ W x
      simp only [Pi.add_apply, inner_smul_right, real_inner_smul_left, real_inner_self_eq_norm_sq, norm_smul, norm_of_nonneg h2.le]
      --> ⊢ ‖2 * (w * ‖Dir f x‖ ^ 2) - (2 * m + e + ν * W x) * (w * ‖Dir f x‖) ^ 2 - (e + ν * W x) * ‖f x‖ ^ 2‖ ≤ 2 * (2 * m + e)⁻¹ * ‖Dir f x‖ ^ 2 + (2 * m + e)⁻¹ ^ 2 * ((2 * m + e + ν * W x) * ‖Dir f x‖ ^ 2) + ‖(e + ν * W x) * ‖f x‖ ^ 2‖
      refine (norm_sub_le _ _).trans (add_le_add ((norm_sub_le _ _).trans ?_) le_rfl)
      --> ⊢ ‖2 * (w * ‖Dir f x‖ ^ 2)‖ + ‖…‖ ≤ …
      rw [norm_of_nonneg (by positivity), norm_of_nonneg (by positivity), mul_pow, ← mul_assoc, mul_left_comm]; /-> ⊢ 2 * w * ‖Dir f x‖ ^ 2 + w ^ 2 * … ≤ 2 * (2 * m + e)⁻¹ * ‖Dir f x‖ ^ 2 + (2 * m + e)⁻¹ ^ 2 * ((2 * m + e + ν * W x) * ‖Dir f x‖ ^ 2) -/ gcongr
    --> ⊢ ∀ᵐ (a : Space), Tendsto (fun n => 2 * ⟪(fun x => (D (1 / (↑n + 1)) x)⁻¹ • Dir f x) a, Dir f a⟫ - (2 * m + e + ν * W a) * ‖(fun x => (D (1 / (↑n + 1)) x)⁻¹ • Dir f x) a‖ ^ 2 - (e + ν * W a) * ‖f a‖ ^ 2) atTop (𝓝 (Qd ν m e f a))
    · filter_upwards [ae_off] with x hx
      --> x : Space;  hx : x - ee 2 ≠ 0 ∧ x + ee 2 ≠ 0
      --> ⊢ Tendsto (fun n => 2 * ⟪(D (1 / (↑n + 1)) x)⁻¹ • Dir f x, Dir f x⟫ - (2 * m + e + ν * W x) * ‖(D (1 / (↑n + 1)) x)⁻¹ • Dir f x‖ ^ 2 - (e + ν * W x) * ‖f x‖ ^ 2) atTop (𝓝 (Qd ν m e f x))
      have : ContinuousAt (fun t => D t x) 0 := by simp only [D]; /-> ⊢ ContinuousAt (fun t => 2 * m + e + ν * ((√(‖x - ee 2‖ ^ 2 + t))⁻¹ + (√(‖x + ee 2‖ ^ 2 + t))⁻¹)) 0 -/ fun_prop (disch := simp [hx])
      have t0 : Tendsto (fun n : ℕ => D (1 / (n + 1)) x) atTop (𝓝 (d x)) := by
        simpa [D, d, W, Function.comp_def] using this.tendsto.comp tendsto_one_div_add_atTop_nhds_zero_nat
      have t1 := (t0.inv₀ (hd x).ne').smul_const (Dir f x)
      --> t1 : Tendsto (fun x_1 => (D (1 / (↑x_1 + 1)) x)⁻¹ • Dir f x) atTop (𝓝 ((d x)⁻¹ • Dir f x))
      convert (((t1.inner (𝕜 := ℝ) (tendsto_const_nhds (x := Dir f x))).const_mul 2).sub ((t1.norm.pow 2).const_mul (d x))).sub_const
        ((e + ν * W x) * ‖f x‖ ^ 2) using 2
      --> ⊢ Qd ν m e f x = 2 * ⟪(d x)⁻¹ • Dir f x, Dir f x⟫ - d x * ‖(d x)⁻¹ • Dir f x‖ ^ 2 - (e + ν * W x) * ‖f x‖ ^ 2
      change _ / d x - _ = _
      --> ⊢ ‖Dir f x‖ ^ 2 / d x - (e + ν * W x) * ‖f x‖ ^ 2 = …
      simp only [real_inner_smul_left, real_inner_self_eq_norm_sq, norm_smul, norm_of_nonneg (inv_pos.2 (hd x)).le]
      --> ⊢ … = 2 * ((d x)⁻¹ * ‖Dir f x‖ ^ 2) - d x * ((d x)⁻¹ * ‖Dir f x‖) ^ 2 - (e + ν * W x) * ‖f x‖ ^ 2
      have := hd x; field_simp; /-> this : 0 < d x  ⊢ ‖Dir f x‖ ^ 2 - d x * (e + ν * W x) * ‖f x‖ ^ 2 = ‖Dir f x‖ ^ 2 * (2 - 1) - d x * (e + ν * W x) * ‖f x‖ ^ 2 -/ ring
  obtain ⟨n, hn⟩ := (this.eventually (lt_mem_nhds hb)).exists
  --> n : ℕ;  hn : b < Bf ν m e f fun x => (D (1 / (↑n + 1)) x)⁻¹ • Dir f x
  exact ⟨_, ht n, hn⟩

lemma Q_parity (hν : 0 ≤ ν) (he : 0 < 2 * m + e) (h1 : ∀ f, Test f → Par 1 f → 0 ≤ Qf ν m e f)
    (h2 : ∀ f, Test f → Par (-1) f → 0 ≤ Qf ν m e f) (h : Test f) : 0 ≤ Qf ν m e f := by
  have t (s : ℝ) := h.flip.smul (contDiff_const (c := s))
  --> t : ∀ (s : ℝ), Test fun x => s • f (-x)
  have a := h1 _ (h.add (t 1)) fun x => by simp [add_comm]
  --> a : 0 ≤ Qf ν m e fun x => f x + 1 • f (-x)
  have b := h2 _ (h.add (t (-1))) fun x => by simp [add_comm]
  --> b : 0 ≤ Qf ν m e fun x => f x + -1 • f (-x)
  have q := hQ h hν he
  --> q : HI volume (Qd ν m e f) (Qf ν m e f)
  have q' : HI volume (fun x => Qd ν m e f (-x)) (Qf ν m e f) := ⟨q.1.comp_neg, integral_neg_eq_self _ _⟩
  have := ((hQ (h.add (t 1)) hν he).add (hQ (h.add (t (-1))) hν he)).le ((q.add q').mul 2) fun x => by
    --> x : Space
    --> ⊢ Qd ν m e (fun x => f x + 1 • f (-x)) x + Qd ν m e (fun x => f x + -1 • f (-x)) x ≤ 2 * (Qd ν m e f x + Qd ν m e f (-x))
    simp only [Qd, Dir_add h (t _), Dir_smul h.flip, Dir_flip h, W_neg]
    --> ⊢ ‖Dir f x + 1 • -Dir f (-x)‖ ^ 2 / (2 * m + e + ν * W x) - (e + ν * W x) * ‖f x + 1 • f (-x)‖ ^ 2 + (‖Dir f x + -1 • -Dir f (-x)‖ ^ 2 / (2 * m + e + ν * W x) - (e + ν * W x) * ‖f x + -1 • f (-x)‖ ^ 2) ≤ 2 * (‖Dir f x‖ ^ 2 / (2 * m + e + ν * W x) - (e + ν * W x) * ‖f x‖ ^ 2 + (‖Dir f (-x)‖ ^ 2 / (2 * m + e + ν * W x) - (e + ν * W x) * ‖f (-x)‖ ^ 2))
    apply le_of_eq; qsimp; ring
  --> this : ((Qf ν m e fun x => f x + 1 • f (-x)) + Qf ν m e fun x => f x + -1 • f (-x)) ≤ 2 * (Qf ν m e f + Qf ν m e f)
  linarith

/-- The mean of `H - e`, the squared residual, and the squared norm of the upper components. -/
def nums (ν m e : ℝ) (ψ χ : Space → ℍ) : ℝ × ℝ × ℝ :=
  (ip ψ (Res ν e ψ χ) + ip χ (Res ν (2 * m + e) χ ψ),
   ip (Res ν e ψ χ) (Res ν e ψ χ) + ip (Res ν (2 * m + e) χ ψ) (Res ν (2 * m + e) χ ψ), ip ψ ψ)
def Ach (ν m e s : ℝ) : Set (ℝ × ℝ × ℝ) := closure {p | ∃ ψ χ, Test ψ ∧ Test χ ∧ Par s ψ ∧ p = nums ν m e ψ χ}
/-- At most one Kramers pair of parity `s` lies below `e`. -/
def Gap (ν m e s : ℝ) : Prop := ∀ f ψ, Test f → Test ψ → Par s f → Par s ψ →
  0 ≤ Qf ν m e ψ ∨ ∃ q, 0 ≤ Qf ν m e fun x => f x - ψ x * q

lemma young (a b : ℍ) {d : ℝ} (h : 0 < d) : 2 * ⟪a, b⟫ ≤ d⁻¹ * ‖a‖ ^ 2 + d * ‖b‖ ^ 2 := by
  have : d⁻¹ * ‖a‖ ^ 2 + d * ‖b‖ ^ 2 = 2 * (‖a‖ * ‖b‖) + d⁻¹ * (‖a‖ - d * ‖b‖) ^ 2 := by field_simp; /-> ⊢ ‖a‖ ^ 2 + d ^ 2 * ‖b‖ ^ 2 = d * ‖a‖ * ‖b‖ * 2 + (‖a‖ - d * ‖b‖) ^ 2 -/ ring
  linarith [real_inner_le_norm a b, (by positivity : 0 ≤ d⁻¹ * (‖a‖ - d * ‖b‖) ^ 2)]

lemma upper {e'} (hν : 0 ≤ ν) (he : 0 < 2 * m + e) (l : e ≤ e') (h : Test ψ) (k : Test χ) (t : Test g) :
    Bf ν m e' ψ g ≤ (nums ν m e ψ χ).1 + (2 * m + e)⁻¹ * (nums ν m e ψ χ).2.1 - (e' - e) * (nums ν m e ψ χ).2.2 := by
  have a := h.res k ν e
  --> a : MemLp (Res ν e ψ χ) 2 volume
  have b := k.res h ν (2 * m + e)
  --> b : MemLp (Res ν (2 * m + e) χ ψ) 2 volume
  refine le_of_le_of_eq ((hB h t ν m e').le (((((hip h.L2 a).add (hip k.L2 b)).add (((hip a a).add (hip b b)).mul (2 * m + e)⁻¹)).sub
    ((hip h.L2 h.L2).mul (e' - e))).add (Dir_symm k h)) fun x => ?_) (add_zero _)
  --> x : Space
  --> ⊢ 2 * ⟪g x, Dir ψ x⟫ - (2 * m + e' + ν * W x) * ‖g x‖ ^ 2 - (e' + ν * W x) * ‖ψ x‖ ^ 2 ≤ ⟪ψ x, Res ν e ψ χ x⟫ + ⟪χ x, Res ν (2 * m + e) χ ψ x⟫ + (2 * m + e)⁻¹ * (⟪Res ν e ψ χ x, Res ν e ψ χ x⟫ + ⟪Res ν (2 * m + e) χ ψ x, Res ν (2 * m + e) χ ψ x⟫) - (e' - e) * ⟪ψ x, ψ x⟫ + (⟪χ x, Dir ψ x⟫ - ⟪Dir χ x, ψ x⟫)
  have y := sub_nonneg.2 (young (Res ν (2 * m + e) χ ψ x) (g x - χ x) he)
  --> y : 0 ≤ (2 * m + e)⁻¹ * ‖Res ν (2 * m + e) χ ψ x‖ ^ 2 + (2 * m + e) * ‖g x - χ x‖ ^ 2 - 2 * ⟪Res ν (2 * m + e) χ ψ x, g x - χ x⟫
  have := W_nonneg x
  --> this : 0 ≤ W x
  have := sub_nonneg.2 l
  --> this : 0 ≤ e' - e
  have z : 0 ≤ (2 * m + e)⁻¹ * ‖Res ν e ψ χ x‖ ^ 2 + ν * W x * ‖g x - χ x‖ ^ 2 + (e' - e) * ‖g x‖ ^ 2 := by positivity
  refine sub_nonneg.1 ((add_nonneg y z).trans_eq ?_)
  --> ⊢ (2 * m + e)⁻¹ * ‖Res ν (2 * m + e) χ ψ x‖ ^ 2 + (2 * m + e) * ‖g x - χ x‖ ^ 2 - 2 * ⟪Res ν (2 * m + e) χ ψ x, g x - χ x⟫ + ((2 * m + e)⁻¹ * ‖Res ν e ψ χ x‖ ^ 2 + ν * W x * ‖g x - χ x‖ ^ 2 + (e' - e) * ‖g x‖ ^ 2) = … - (2 * ⟪g x, Dir ψ x⟫ - (2 * m + e' + ν * W x) * ‖g x‖ ^ 2 - (e' + ν * W x) * ‖ψ x‖ ^ 2)
  generalize (2 * m + e)⁻¹ = w
  --> w : ℝ
  --> ⊢ w * ‖Res ν (2 * m + e) χ ψ x‖ ^ 2 + (2 * m + e) * ‖g x - χ x‖ ^ 2 - … + (w * ‖Res ν e ψ χ x‖ ^ 2 + ν * W x * ‖g x - χ x‖ ^ 2 + (e' - e) * ‖g x‖ ^ 2) = … + w * … - (e' - e) * ⟪ψ x, ψ x⟫ + (⟪χ x, Dir ψ x⟫ - ⟪Dir χ x, ψ x⟫) - …
  unfold Res; qsimp; ring

lemma temple {e' p} (hν : 0 ≤ ν) (he : 0 < 2 * m + e) (l : e < e') (G : Gap ν m e' s) (hp : p ∈ Ach ν m e s)
    (h1 : (e' - e)⁻¹ * p.2.1 < p.1) (h2 : p.1 + (2 * m + e)⁻¹ * p.2.1 < (e' - e) * p.2.2)
    (f) (t : Test f) (pf : Par s f) : 0 ≤ Qf ν m e f := by
  obtain ⟨_, ⟨h1, h2⟩, ψ, χ, h, k, pψ, rfl⟩ := mem_closure_iff.1 hp
    ({p | (e' - e)⁻¹ * p.2.1 < p.1} ∩ {p | p.1 + (2 * m + e)⁻¹ * p.2.1 < (e' - e) * p.2.2})
    ((isOpen_lt (by fun_prop) (by fun_prop)).inter (isOpen_lt (by fun_prop) (by fun_prop))) ⟨h1, h2⟩
  --> ψ χ : Space → ℍ;  h : Test ψ;  k : Test χ;  pψ : Par s ψ
  --> h1 : nums ν m e ψ χ ∈ {p | (e' - e)⁻¹ * p.2.1 < p.1}
  --> h2 : nums ν m e ψ χ ∈ {p | p.1 + (2 * m + e)⁻¹ * p.2.1 < (e' - e) * p.2.2}
  simp only [mem_setOf_eq] at h1 h2
  --> h1 : (e' - e)⁻¹ * (nums ν m e ψ χ).2.1 < (nums ν m e ψ χ).1
  --> h2 : (nums ν m e ψ χ).1 + (2 * m + e)⁻¹ * (nums ν m e ψ χ).2.1 < (e' - e) * (nums ν m e ψ χ).2.2
  have he' : 0 < 2 * m + e' := by linarith
  rcases G f ψ t h pf pψ with c | ⟨q, c⟩
  --> c : 0 ≤ Qf ν m e' ψ
  · obtain ⟨g, tg, c⟩ := near_sup h hν he' ((sub_neg.2 h2).trans_le c)
    --> g : Space → ℍ;  tg : Test g
    --> c : (nums ν m e ψ χ).1 + (2 * m + e)⁻¹ * (nums ν m e ψ χ).2.1 - (e' - e) * (nums ν m e ψ χ).2.2 < Bf ν m e' ψ g
    linarith [upper hν he l.le h k tg]
  --> q : ℍ;  c : 0 ≤ Qf ν m e' fun x => f x - ψ x * q
  obtain ⟨u, tu, c', rfl⟩ : ∃ u, Test u ∧ 0 ≤ Qf ν m e' u ∧ f = fun x => u x + ψ x * q := ⟨_, t.sub (h.mul q), c, by simp⟩
  --> ⊢ 0 ≤ Qf ν m e fun x => u x + ψ x * q
  by_contra! n
  --> n : (Qf ν m e fun x => u x + ψ x * q) < 0  ⊢ False
  obtain ⟨g, tg, c⟩ := near_sup tu hν he' (n.trans_le c')
  --> g : Space → ℍ;  tg : Test g;  c : (Qf ν m e fun x => u x + ψ x * q) < Bf ν m e' u g
  have a := h.res k ν e
  --> a : MemLp (Res ν e ψ χ) 2 volume
  have b := k.res h ν (2 * m + e)
  --> b : MemLp (Res ν (2 * m + e) χ ψ) 2 volume
  have := (((hB tu tg ν m e').add ((((hip h.L2 a).add (hip k.L2 b)).sub (((hip a a).add (hip b b)).mul (e' - e)⁻¹)).mul (‖q‖ ^ 2))).add
    (((Dir_symm (k.mul q) tu).mul 2).add (Dir_symm (k.mul q) (h.mul q)))).le (hQ t hν he) fun x => by
      --> x : Space  ⊢ (long)
      have y1 := sub_nonneg.2 (young (Res ν e ψ χ x * q) (-u x) (sub_pos.2 l))
      --> y1 : 0 ≤ (e' - e)⁻¹ * ‖Res ν e ψ χ x * q‖ ^ 2 + (e' - e) * ‖-u x‖ ^ 2 - 2 * ⟪Res ν e ψ χ x * q, -u x⟫
      --> ⊢ (long)
      have y2 := sub_nonneg.2 (young (Res ν (2 * m + e) χ ψ x * q) (-g x) (sub_pos.2 l))
      --> y2 : 0 ≤ (e' - e)⁻¹ * ‖Res ν (2 * m + e) χ ψ x * q‖ ^ 2 + (e' - e) * ‖-g x‖ ^ 2 - 2 * ⟪Res ν (2 * m + e) χ ψ x * q, -g x⟫
      --> ⊢ (long)
      have y3 := sub_nonneg.2 (young (Dir u x + Dir ψ x * q) (g x + χ x * q) (he.trans_le (den_ge hν _ x)))
      --> y3 : 0 ≤ (2 * m + e + ν * W x)⁻¹ * ‖Dir u x + Dir ψ x * q‖ ^ 2 + (2 * m + e + ν * W x) * ‖g x + χ x * q‖ ^ 2 - 2 * ⟪Dir u x + Dir ψ x * q, g x + χ x * q⟫
      --> ⊢ (long)
      refine sub_nonneg.1 ((add_nonneg (add_nonneg y1 y2) y3).trans_eq ?_)
      simp only [Qd, Dir_add tu (h.mul q), Dir_mul h, Dir_mul k, div_eq_inv_mul, norm_mul, real_inner_self_eq_norm_sq]
      generalize (e' - e)⁻¹ = w
      --> w : ℝ  ⊢ (long)
      generalize (2 * m + e + ν * W x)⁻¹ = w'
      --> w' : ℝ  ⊢ (long)
      generalize ‖Res ν e ψ χ x‖ = n1
      --> n1 : ℝ  ⊢ (long)
      generalize ‖Res ν (2 * m + e) χ ψ x‖ = n2
      --> n2 : ℝ  ⊢ (long)
      generalize ‖Dir u x + Dir ψ x * q‖ = n3
      --> n3 : ℝ  ⊢ (long)
      have i : ⟪ψ x, Res ν e ψ χ x⟫ * ‖q‖ ^ 2 = ⟪ψ x * q, Res ν e ψ χ x * q⟫ := by qsimp; ring
      have j : ⟪χ x, Res ν (2 * m + e) χ ψ x⟫ * ‖q‖ ^ 2 = ⟪χ x * q, Res ν (2 * m + e) χ ψ x * q⟫ := by qsimp; ring
      rw [mul_comm (‖q‖ ^ 2) (_ - _), sub_mul _ _ (‖q‖ ^ 2), add_mul _ _ (‖q‖ ^ 2), i, j]
      simp only [Res, sub_mul _ _ q, smul_mul_assoc]
      generalize ψ x * q = a1; generalize χ x * q = a2; generalize Dir ψ x * q = a3; generalize Dir χ x * q = a4
      --> a1 a2 a3 a4 : ℍ  ⊢ (long)
      generalize ‖q‖ = n4
      --> n4 : ℝ  ⊢ (long)
      qsimp; ring
  --> this : Bf ν m e' u g + ‖q‖ ^ 2 * (ip ψ (Res ν e ψ χ) + ip χ (Res ν (2 * m + e) χ ψ) - (e' - e)⁻¹ * (ip (Res ν e ψ χ) (Res ν e ψ χ) + ip (Res ν (2 * m + e) χ ψ) (Res ν (2 * m + e) χ ψ))) + (2 * 0 + 0) ≤ Qf ν m e fun x => u x + ψ x * q
  have z := mul_nonneg (sq_nonneg ‖q‖) (sub_pos.2 h1).le
  --> z : 0 ≤ ‖q‖ ^ 2 * ((nums ν m e ψ χ).1 - (e' - e)⁻¹ * (nums ν m e ψ χ).2.1)
  simp only [nums] at z
  --> z : 0 ≤ ‖q‖ ^ 2 * (ip ψ (Res ν e ψ χ) + ip χ (Res ν (2 * m + e) χ ψ) - (e' - e)⁻¹ * (ip (Res ν e ψ χ) (Res ν e ψ χ) + ip (Res ν (2 * m + e) χ ψ) (Res ν (2 * m + e) χ ψ)))
  linarith

lemma below {e' p} (hν : 0 ≤ ν) (he : 0 < 2 * m + e) (l : e < e') (hp : p ∈ Ach ν m e s)
    (h2 : p.1 + (2 * m + e)⁻¹ * p.2.1 < (e' - e) * p.2.2) :
    ∃ E < e', ∃ ψ, Test ψ ∧ ∀ g, Test g → Bf ν m E ψ g < 0 := by
  obtain ⟨p, h2, ψ, χ, h, k, pψ, hp⟩ := mem_closure_iff.1 hp
    {p | p.1 + (2 * m + e)⁻¹ * p.2.1 < (e' - e) * p.2.2} (isOpen_lt (by fun_prop) (by fun_prop)) h2
  --> hp✝ : p✝ ∈ Ach ν m e s;  h2✝ : p✝.1 + (2 * m + e)⁻¹ * p✝.2.1 < (e' - e) * p✝.2.2
  --> h2 : p ∈ {p | p.1 + (2 * m + e)⁻¹ * p.2.1 < (e' - e) * p.2.2};  ψ χ : Space → ℍ;  h : Test ψ
  --> k : Test χ;  pψ : Par s ψ;  hp : p = nums ν m e ψ χ
  have o : IsOpen {E | p.1 + (2 * m + e)⁻¹ * p.2.1 < (E - e) * p.2.2} := isOpen_lt (by fun_prop) (by fun_prop)
  obtain ⟨E, a, b, c⟩ := ((lt_mem_nhds l).and (o.eventually_mem h2)).exists_lt
  --> E : ℝ;  a : E < e';  b : e < E;  c : E ∈ {E | p.1 + (2 * m + e)⁻¹ * p.2.1 < (E - e) * p.2.2}
  subst hp
  --> hp : p ∈ Ach ν m e s;  h2 : nums ν m e ψ χ ∈ {p | p.1 + (2 * m + e)⁻¹ * p.2.1 < (e' - e) * p.2.2}
  --> o : IsOpen {E | (nums ν m e ψ χ).1 + (2 * m + e)⁻¹ * (nums ν m e ψ χ).2.1 < (E - e) * (nums ν m e ψ χ).2.2}
  --> c : E ∈ {E | (nums ν m e ψ χ).1 + (2 * m + e)⁻¹ * (nums ν m e ψ χ).2.1 < (E - e) * (nums ν m e ψ χ).2.2}
  exact ⟨E, a, ψ, h, fun g t => (upper hν he b.le h k t).trans_lt (sub_neg.2 c)⟩
end

/-! ## From the scaled quaternionic form back to `Claim` -/
def spin : (Fin 2 → ℂ) ≃L[ℝ] ℍ := LinearEquiv.toContinuousLinearEquiv
  { toFun := fun v => qv (v 0).re (-(v 1).im) (v 1).re (-(v 0).im)
    invFun := fun q => ![⟨q.re, -q.imK⟩, ⟨q.imJ, -q.imI⟩]
    map_add' := fun a b => by ext <;> simp <;> ring
    map_smul' := fun a b => by ext <;> simp
    left_inv := fun v => by ext i; /-> i : Fin (Nat.succ 1)  ⊢ (fun q => ![{ re := q.re, im := -q.imK }, { re := q.imJ, im := -q.imI }]) ((fun v => qv (v 0).re (-(v 1).im) (v 1).re (-(v 0).im)) v) i = v i -/ fin_cases i <;> simp
    right_inv := fun q => by ext <;> simp }
lemma spin_apply (v) : spin v = qv (v 0).re (-(v 1).im) (v 1).re (-(v 0).im) := rfl
def scaled (d : ℝ) (φ : Space → Fin 2 → ℂ) (x : Space) : ℍ := spin (φ (d • x))
section
variable {d : ℝ} {φ χ : Space → Fin 2 → ℂ}
lemma scaled_test (hd : 0 < d) (a : ContDiff ℝ (⊤ : ℕ∞) φ) (b : HasCompactSupport φ) : Test (scaled d φ) :=
  ⟨spin.contDiff.comp (a.comp (contDiff_const_smul d)), (b.comp_smul hd.ne').comp_left (map_zero spin)⟩
lemma unscale (hd : 0 < d) {f} (t : Test f) : ∃ φ, ContDiff ℝ (⊤ : ℕ∞) φ ∧ HasCompactSupport φ ∧ f = scaled d φ :=
  ⟨fun x => spin.symm (f (d⁻¹ • x)), spin.symm.contDiff.comp (t.sm.comp (contDiff_const_smul _)),
    (t.cs.comp_smul (inv_ne_zero hd.ne')).comp_left (map_zero spin.symm), by funext x; /-> x : Space  ⊢ f x = scaled d (fun x => spin.symm (f (d⁻¹ • x))) x -/ simp [scaled, hd.ne']⟩
lemma scaled_density (x) : density φ (d • x) = ‖scaled d φ x‖ ^ 2 := by
  simp [density, scaled, spin_apply, qnorm, Complex.sq_norm, Complex.normSq_apply]; /-> ⊢ (φ (d • x) 0).re * (φ (d • x) 0).re + (φ (d • x) 0).im * (φ (d • x) 0).im + ((φ (d • x) 1).re * (φ (d • x) 1).re + (φ (d • x) 1).im * (φ (d • x) 1).im) = (φ (d • x) 0).re ^ 2 + (φ (d • x) 1).im ^ 2 + (φ (d • x) 1).re ^ 2 + (φ (d • x) 0).im ^ 2 -/ ring
lemma scaled_dir (a : ContDiff ℝ (⊤ : ℕ∞) φ) (x) :
    ⟪scaled d χ x, Dir (scaled d φ) x⟫ = d * (star (χ (d • x)) ⬝ᵥ spinMomentum φ (d • x)).re := by
  have : HasFDerivAt (scaled d φ) _ x := spin.hasFDerivAt.comp x
    ((a.differentiable (by simp) (d • x)).hasFDerivAt.comp x ((hasFDerivAt_id x).const_smul d))
  --> this : HasFDerivAt (scaled d φ) (↑spin ∘SL fderiv ℝ φ (d • x) ∘SL (d • ContinuousLinearMap.id ℝ Space)) x
  rw [Dir, this.fderiv]
  --> ⊢ ⟪scaled d χ x, slash (↑spin ∘SL fderiv ℝ φ (d • x) ∘SL (d • ContinuousLinearMap.id ℝ Space))⟫ = …
  simp [slash, scaled, spin_apply, qinner, spinMomentum, Fin.sum_univ_three, pauli, Matrix.mulVec, dotProduct, ee,
    Matrix.vecHead, Matrix.vecTail]
  ring
lemma light_pos : 0 < light := by norm_num [light]
lemma scaled_energy (hd : 0 < d) (hs : d = separation / (2 * charge)) (E) (a : ContDiff ℝ (⊤ : ℕ∞) φ) (b : HasCompactSupport φ)
    (a' : ContDiff ℝ (⊤ : ℕ∞) χ) (b' : HasCompactSupport χ) :
    E * ∫ r, (density φ r + density χ r) ≤ energy φ χ ↔
      0 ≤ Bf (charge / light) (light * d) (E * d / light) (scaled d φ) (scaled d χ) := by
  have c := light_pos
  --> c : 0 < light
  have t := scaled_test hd a b
  --> t : Test (scaled d φ)
  have u := scaled_test hd a' b'
  --> u : Test (scaled d χ)
  have sc (F : Space → ℝ) : ∫ r, F r = d ^ 3 * ∫ x, F (d • x) := by
    rw [Measure.integral_comp_smul_of_nonneg volume F d (hR := hd.le)]; /-> ⊢ ∫ (r : Space), F r = d ^ 3 * (d ^ Module.finrank ℝ Space)⁻¹ • ∫ (x : Space), F x -/ simp [hd.ne']
  have hn : nucleus = d • ee 2 := by ext i; /-> i : Fin 3  ⊢ nucleus.ofLp i = (d • ee 2).ofLp i -/ fin_cases i <;> simp [nucleus, ee, hs]
  have n := ((hip t.L2 t.L2).add (hip u.L2 u.L2)).congr (g := fun x => density φ (d • x) + density χ (d • x))
    fun x => by simp [scaled_density]
  --> n : HI volume (fun x => density φ (d • x) + density χ (d • x)) (ip (scaled d φ) (scaled d φ) + ip (scaled d χ) (scaled d χ))
  have k := ((hB t u (charge / light) (light * d) (E * d / light)).mul (light / d)).add (n.mul E)
  --> k : HI volume (fun x => light / d * (2 * ⟪scaled d χ x, Dir (scaled d φ) x⟫ - (2 * (light * d) + E * d / light + charge / light * W x) * ‖scaled d χ x‖ ^ 2 - (E * d / light + charge / light * W x) * ‖scaled d φ x‖ ^ 2) + E * (density φ (d • x) + density χ (d • x))) (light / d * Bf (charge / light) (light * d) (E * d / light) (scaled d φ) (scaled d χ) + E * (ip (scaled d φ) (scaled d φ) + ip (scaled d χ) (scaled d χ)))
  rw [energy, sc, n.2, sc, (k.congr fun x => ?_).2]
  --> ⊢ E * (d ^ 3 * (ip (scaled d φ) (scaled d φ) + ip (scaled d χ) (scaled d χ))) ≤ d ^ 3 * (light / d * … + E * (ip (scaled d φ) (scaled d φ) + ip (scaled d χ) (scaled d χ))) ↔ 0 ≤ Bf (charge / light) (light * d) (E * d / light) (scaled d φ) (scaled d χ)
  · rw [← sub_nonneg, ← mul_nonneg_iff_of_pos_left (b := Bf _ _ _ _ _) (by positivity : 0 < d ^ 3 * (light / d))]
    --> ⊢ 0 ≤ … - E * (d ^ 3 * (ip (scaled d φ) (scaled d φ) + ip (scaled d χ) (scaled d χ))) ↔ 0 ≤ d ^ 3 * (light / d) * …
    apply iff_of_eq; congr 1; /-> ⊢ d ^ 3 * (light / d * Bf (charge / light) (light * d) (E * d / light) (scaled d φ) (scaled d χ) + E * (ip (scaled d φ) (scaled d φ) + ip (scaled d χ) (scaled d χ))) - E * (d ^ 3 * (ip (scaled d φ) (scaled d φ) + ip (scaled d χ) (scaled d χ))) = d ^ 3 * (light / d) * Bf (charge / light) (light * d) (E * d / light) (scaled d φ) (scaled d χ) -/ ring
  --> x : Space
  --> ⊢ light / d * (2 * ⟪scaled d χ x, Dir (scaled d φ) x⟫ - (2 * (light * d) + E * d / light + charge / light * W x) * ‖scaled d χ x‖ ^ 2 - (E * d / light + charge / light * W x) * ‖scaled d φ x‖ ^ 2) + E * (density φ (d • x) + density χ (d • x)) = 2 * light * (star (χ (d • x)) ⬝ᵥ spinMomentum φ (d • x)).re - 2 * light ^ 2 * density χ (d • x) + potential (d • x) * (density φ (d • x) + density χ (d • x))
  · simp only [scaled_density, scaled_dir a, potential, hn, ← smul_sub, ← smul_add, norm_smul, norm_of_nonneg hd.le, W,
      div_eq_mul_inv, mul_inv]
    generalize ‖x - ee 2‖⁻¹ = p
    --> p : ℝ  ⊢ (long)
    generalize ‖x + ee 2‖⁻¹ = q
    --> q : ℝ  ⊢ (long)
    field_simp; /-> ⊢ light * d * 2 * … - (d * (light ^ 2 * 2 + E) + charge * (p + q)) * ‖scaled d χ x‖ ^ 2 - (d * E + charge * (p + q)) * ‖scaled d φ x‖ ^ 2 + d * E * (‖scaled d φ x‖ ^ 2 + ‖scaled d χ x‖ ^ 2) = light * d * 2 * ((star (χ (d • x)) ⬝ᵥ spinMomentum φ (d • x)).re - light * ‖scaled d χ x‖ ^ 2) + charge * (‖scaled d φ x‖ ^ 2 + ‖scaled d χ x‖ ^ 2) * (-p - q) -/ ring

theorem claim_of {b : ℝ} (hd : 0 < d) (hs : d = separation / (2 * charge)) (hν : 0 ≤ charge / light)
    (he : 0 < 2 * (light * d) + b * d / light)
    (h : ∀ f, Test f → 0 ≤ Qf (charge / light) (light * d) (b * d / light) f) : Claim b := by
  intro E hE φ p q nz
  --> E : ℝ;  hE : E < b;  φ : Space → Fin 2 → ℂ;  p : ContDiff ℝ (↑⊤) φ;  q : HasCompactSupport φ
  --> nz : φ ≠ 0
  --> ⊢ ∃ χ, ContDiff ℝ (↑⊤) χ ∧ HasCompactSupport χ ∧ E * ∫ (r : Space), density φ r + density χ r ≤ energy φ χ
  have c := light_pos
  --> c : 0 < light
  have t := scaled_test hd p q
  --> t : Test (scaled d φ)
  have l : 0 < b * d / light - E * d / light := sub_pos.2 (by gcongr)
  have n : 0 < ip (scaled d φ) (scaled d φ) := by
    obtain ⟨x, hx⟩ := Function.ne_iff.1 nz
    --> x : Space;  hx : φ x ≠ 0 x
    exact integral_pos_of_integrable_nonneg_nonzero (x := d⁻¹ • x) (t.sm.continuous.inner t.sm.continuous) (hip t.L2 t.L2).1
      (fun x => real_inner_self_nonneg) (by simpa [scaled, hd.ne'] using hx)
  obtain ⟨g, u, k⟩ := near_sup t hν he ((neg_neg_of_pos (mul_pos l n)).trans_le (h _ t))
  --> g : Space → ℍ;  u : Test g
  --> k : -((b * d / light - E * d / light) * ip (scaled d φ) (scaled d φ)) < Bf (charge / light) (light * d) (b * d / light) (scaled d φ) g
  obtain ⟨χ, p', q', rfl⟩ := unscale hd u
  --> χ : Space → Fin 2 → ℂ;  p' : ContDiff ℝ (↑⊤) χ;  q' : HasCompactSupport χ;  u : Test (scaled d χ)
  --> k : … < Bf (charge / light) (light * d) (b * d / light) (scaled d φ) (scaled d χ)
  refine ⟨χ, p', q', (scaled_energy hd hs E p q p' q').2 ?_⟩
  --> ⊢ 0 ≤ Bf (charge / light) (light * d) (E * d / light) (scaled d φ) (scaled d χ)
  have := ((hB t u (charge / light) (light * d) (b * d / light)).add ((hip t.L2 t.L2).mul (b * d / light - E * d / light))).le
    (hB t u (charge / light) (light * d) (E * d / light)) fun x => by
      --> x : Space  ⊢ (long)
      simp only [real_inner_self_eq_norm_sq]; /-> ⊢ 2 * ⟪scaled d χ x, Dir (scaled d φ) x⟫ - (2 * (light * d) + b * d / light + charge / light * W x) * ‖scaled d χ x‖ ^ 2 - (b * d / light + charge / light * W x) * ‖scaled d φ x‖ ^ 2 + (b * d / light - E * d / light) * ‖scaled d φ x‖ ^ 2 ≤ 2 * ⟪scaled d χ x, Dir (scaled d φ) x⟫ - (2 * (light * d) + E * d / light + charge / light * W x) * ‖scaled d χ x‖ ^ 2 - (E * d / light + charge / light * W x) * ‖scaled d φ x‖ ^ 2 -/ linarith [mul_nonneg l.le (sq_nonneg ‖scaled d χ x‖)]
  --> this : Bf (charge / light) (light * d) (b * d / light) (scaled d φ) (scaled d χ) + (b * d / light - E * d / light) * ip (scaled d φ) (scaled d φ) ≤ Bf (charge / light) (light * d) (E * d / light) (scaled d φ) (scaled d χ)
  linarith

theorem not_claim_of {b : ℝ} (hd : 0 < d) (hs : d = separation / (2 * charge))
    (h : ∃ E < b * d / light, ∃ ψ, Test ψ ∧ ∀ g, Test g → Bf (charge / light) (light * d) E ψ g < 0) : ¬Claim b := by
  obtain ⟨E, l, ψ, t, h⟩ := h
  --> E : ℝ;  l : E < b * d / light;  ψ : Space → ℍ;  t : Test ψ
  --> h : ∀ (g : Space → ℍ), Test g → Bf (charge / light) (light * d) E ψ g < 0
  have c := light_pos
  --> c : 0 < light
  obtain ⟨φ, p, q, rfl⟩ := unscale hd t
  --> φ : Space → Fin 2 → ℂ;  p : ContDiff ℝ (↑⊤) φ;  q : HasCompactSupport φ;  t : Test (scaled d φ)
  --> h : ∀ (g : Space → ℍ), Test g → Bf (charge / light) (light * d) E (scaled d φ) g < 0
  intro cl
  --> cl : Claim b  ⊢ False
  obtain ⟨χ, p', q', k⟩ := cl (E * light / d) (by rwa [div_lt_iff₀ hd, ← lt_div_iff₀ c]) φ p q (by
    --> ⊢ φ ≠ 0
    rintro rfl; /-> p : ContDiff ℝ (↑⊤) 0;  q : HasCompactSupport 0;  t : Test (scaled d 0);  h : ∀ (g : Space → ℍ), Test g → Bf (charge / light) (light * d) E (scaled d 0) g < 0  ⊢ False -/ simpa [Bf, scaled] using h _ t)
  --> χ : Space → Fin 2 → ℂ;  p' : ContDiff ℝ (↑⊤) χ;  q' : HasCompactSupport χ
  --> k : E * light / d * ∫ (r : Space), density φ r + density χ r ≤ energy φ χ
  rw [scaled_energy hd hs _ p q p' q', show E * light / d * d / light = E by field_simp] at k
  --> k : 0 ≤ Bf (charge / light) (light * d) E (scaled d φ) (scaled d χ)
  linarith [h _ (scaled_test hd p' q')]
end

/-! ## A trial spinor may have kinks, be singular at the nuclei, and have unbounded support -/
section Lip
variable {α β γ : Type*} [NormedAddCommGroup α] [NormedAddCommGroup β] [NormedAddCommGroup γ]
def LipAt (f : α → β) (x : α) : Prop := ∃ K, ∃ s ∈ 𝓝 x, LipschitzOnWith K f s
lemma LipAt.comp {g : β → γ} {f : α → β} {x} (b : LipAt f x) (a : LipAt g (f x)) : LipAt (fun x => g (f x)) x := by
  obtain ⟨K, s, hs, a⟩ := a
  --> K : NNReal;  s : Set β;  hs : s ∈ 𝓝 (f x);  a : LipschitzOnWith K g s
  obtain ⟨L, t, ht, b⟩ := b
  --> L : NNReal;  t : Set α;  ht : t ∈ 𝓝 x;  b : LipschitzOnWith L f t
  exact ⟨K * L, t ∩ f ⁻¹' s, inter_mem ht (b.continuousOn.continuousAt ht hs), a.comp (b.mono inter_subset_left) fun _ h => h.2⟩
lemma LipAt.prod {g : α → γ} {f : α → β} {x} (a : LipAt f x) (b : LipAt g x) : LipAt (fun x => (f x, g x)) x := by
  obtain ⟨K, s, hs, a⟩ := a
  --> K : NNReal;  s : Set α;  hs : s ∈ 𝓝 x;  a : LipschitzOnWith K f s
  obtain ⟨L, t, ht, b⟩ := b
  --> L : NNReal;  t : Set α;  ht : t ∈ 𝓝 x;  b : LipschitzOnWith L g t
  exact ⟨_, s ∩ t, inter_mem hs ht, (a.mono inter_subset_left).prodMk (b.mono inter_subset_right)⟩
variable [NormedSpace ℝ β] [NormedSpace ℝ γ]
lemma LipAt.smooth {g : β → γ} {f : α → β} {x} (b : LipAt f x) (a : ContDiffAt ℝ 1 g (f x)) : LipAt (fun x => g (f x)) x :=
  b.comp a.exists_lipschitzOnWith
lemma LipAt.smul {g : α → γ} {f : α → ℝ} {x} (a : LipAt f x) (b : LipAt g x) : LipAt (fun x => f x • g x) x :=
  (a.prod b).smooth (g := fun p => p.1 • p.2) (by fun_prop)
lemma LipAt.mul {f g : α → ℝ} {x} (a : LipAt f x) (b : LipAt g x) : LipAt (fun x => f x * g x) x := a.smul b
lemma LipAt.add {f g : α → γ} {x} (a : LipAt f x) (b : LipAt g x) : LipAt (fun x => f x + g x) x :=
  (a.prod b).smooth (g := fun p => p.1 + p.2) (by fun_prop)
lemma LipAt.sub {f g : α → γ} {x} (a : LipAt f x) (b : LipAt g x) : LipAt (fun x => f x - g x) x :=
  (a.prod b).smooth (g := fun p => p.1 - p.2) (by fun_prop)
end Lip
lemma lip_dist (a : Space) : LipschitzWith 1 fun x : Space => ‖x + a‖ := by
  simpa [dist_eq_norm] using LipschitzWith.dist_left (-a)

/-- Dominated convergence in `L²`. -/
def DC (F : ℕ → Space → ℍ) (f : Space → ℍ) : Prop :=
  ∃ b : Space → ℝ, MemLp b 2 ∧ ∀ᵐ x, (∀ n, ‖F n x‖ ≤ b x) ∧ Tendsto (F · x) atTop (𝓝 (f x))
section
open scoped Convolution
variable {F G : ℕ → Space → ℍ} {f g : Space → ℍ} {ν m e s : ℝ}
lemma DC.sub (a : DC F f) (b : DC G g) : DC (fun n x => F n x - G n x) fun x => f x - g x := by
  obtain ⟨u, hu, a⟩ := a
  --> u : Space → ℝ;  hu : MemLp u 2 volume
  --> a : ∀ᵐ (x : Space), (∀ (n : ℕ), ‖F n x‖ ≤ u x) ∧ Tendsto (fun x_1 => F x_1 x) atTop (𝓝 (f x))
  obtain ⟨v, hv, b⟩ := b
  --> v : Space → ℝ;  hv : MemLp v 2 volume
  --> b : ∀ᵐ (x : Space), (∀ (n : ℕ), ‖G n x‖ ≤ v x) ∧ Tendsto (fun x_1 => G x_1 x) atTop (𝓝 (g x))
  refine ⟨_, hu.add hv, ?_⟩
  --> ⊢ ∀ᵐ (x : Space), (∀ (n : ℕ), ‖(fun n x => F n x - G n x) n x‖ ≤ (u + v) x) ∧ Tendsto (fun x_1 => (fun n x => F n x - G n x) x_1 x) atTop (𝓝 ((fun x => f x - g x) x))
  filter_upwards [a, b] with x a b using ⟨fun n => norm_sub_le_of_le (a.1 n) (b.1 n), a.2.sub b.2⟩
lemma DC.ip (a : DC F f ∧ ∀ n, AEStronglyMeasurable (F n) volume) (b : DC G g ∧ ∀ n, AEStronglyMeasurable (G n) volume) :
    Tendsto (fun n => ip (F n) (G n)) atTop (𝓝 (ip f g)) := by
  obtain ⟨⟨u, hu, a⟩, ma⟩ := a
  --> ma : ∀ (n : ℕ), AEStronglyMeasurable (F n) volume;  u : Space → ℝ;  hu : MemLp u 2 volume
  --> a : ∀ᵐ (x : Space), (∀ (n : ℕ), ‖F n x‖ ≤ u x) ∧ Tendsto (fun x_1 => F x_1 x) atTop (𝓝 (f x))
  obtain ⟨⟨v, hv, b⟩, mb⟩ := b
  --> mb : ∀ (n : ℕ), AEStronglyMeasurable (G n) volume;  v : Space → ℝ;  hv : MemLp v 2 volume
  --> b : ∀ᵐ (x : Space), (∀ (n : ℕ), ‖G n x‖ ≤ v x) ∧ Tendsto (fun x_1 => G x_1 x) atTop (𝓝 (g x))
  refine tendsto_integral_of_dominated_convergence _ (fun n => (ma n).inner (mb n)) (hu.integrable_mul hv) (fun n => ?_) ?_
  --> n : ℕ  ⊢ ∀ᵐ (a : Space), ‖⟪F n a, G n a⟫‖ ≤ (u * v) a
  · filter_upwards [a, b] with x a b
    --> x : Space;  a : (∀ (n : ℕ), ‖F n x‖ ≤ u x) ∧ Tendsto (fun x_1 => F x_1 x) atTop (𝓝 (f x))
    --> b : (∀ (n : ℕ), ‖G n x‖ ≤ v x) ∧ Tendsto (fun x_1 => G x_1 x) atTop (𝓝 (g x))
    --> ⊢ ‖⟪F n x, G n x⟫‖ ≤ (u * v) x
    exact (norm_inner_le_norm _ _).trans (mul_le_mul (a.1 n) (b.1 n) (norm_nonneg _) ((norm_nonneg _).trans (a.1 n)))
  --> ⊢ ∀ᵐ (a : Space), Tendsto (fun n => ⟪F n a, G n a⟫) atTop (𝓝 ⟪f a, g a⟫)
  · filter_upwards [a, b] with x a b using a.2.inner b.2
def slashL : (Space →L[ℝ] ℍ) →L[ℝ] ℍ := LinearMap.toContinuousLinearMap
  { toFun := slash, map_add' := fun a b => by simp [slash, mul_add]; abel, map_smul' := fun a b => by simp [slash] }
lemma slash_le (L) : ‖slash L‖ ≤ 3 * ‖L‖ := by
  have a (q : ℍ) (k) (h : ‖q‖ ^ 2 = 1) : ‖q * L (ee k)‖ ≤ ‖L‖ := by
    simpa [(pow_eq_one_iff_of_nonneg (norm_nonneg q) two_ne_zero).1 h, ee] using L.le_opNorm (ee k)
  exact (norm_add_le_of_le (norm_add_le_of_le (a qi 0 (by simp only [qnorm]; simp)) (a qj 1 (by simp only [qnorm]; /-> ⊢ qj.re ^ 2 + qj.imI ^ 2 + qj.imJ ^ 2 + qj.imK ^ 2 = 1 -/ simp)))
    (a qk 2 (by simp only [qnorm]; simp))).trans_eq (by ring)
lemma Dir_meas (f) : AEStronglyMeasurable (Dir f) volume :=
  slashL.continuous.comp_aestronglyMeasurable (measurable_fderiv ℝ f).aestronglyMeasurable
lemma ach_limit (a : DC F f) (b : DC G g) (ma : ∀ n, Continuous (F n)) (mb : ∀ n, Continuous (G n))
    (c : DC (fun n => Res ν e (F n) (G n)) (Res ν e f g))
    (d : DC (fun n => Res ν (2 * m + e) (G n) (F n)) (Res ν (2 * m + e) g f))
    (h : ∀ n, nums ν m e (F n) (G n) ∈ Ach ν m e s) : nums ν m e f g ∈ Ach ν m e s := by
  have r {f} (h : Continuous f) (c g) : AEStronglyMeasurable (Res ν c f g) volume :=
    (Dir_meas g).sub ((Measurable.aestronglyMeasurable (f := fun x => c + ν * W x) (by fun_prop)).smul h.aestronglyMeasurable)
  have a := And.intro a fun n => (ma n).aestronglyMeasurable (μ := volume)
  --> a : DC F f ∧ ∀ (n : ℕ), AEStronglyMeasurable (F n) volume
  have b := And.intro b fun n => (mb n).aestronglyMeasurable (μ := volume)
  --> b : DC G g ∧ ∀ (n : ℕ), AEStronglyMeasurable (G n) volume
  have c := And.intro c fun n => r (ma n) e (G n)
  --> c : DC (fun n => Res ν e (F n) (G n)) (Res ν e f g) ∧ ∀ (n : ℕ), AEStronglyMeasurable (Res ν e (F n) (G n)) volume
  have d := And.intro d fun n => r (mb n) (2 * m + e) (F n)
  --> d : … ∧ ∀ (n : ℕ), AEStronglyMeasurable (Res ν (2 * m + e) (G n) (F n)) volume
  exact isClosed_closure.mem_of_tendsto (((DC.ip a c).add (DC.ip b d)).prodMk_nhds
    (((DC.ip c c).add (DC.ip d d)).prodMk_nhds (DC.ip a a))) (.of_forall h)

def bump (n : ℕ) : ContDiffBump (0 : Space) := ⟨1 / (n + 1) / 2, 1 / (n + 1), by positivity, half_lt_self (by positivity)⟩
def moll (f : Space → ℍ) (n : ℕ) (x : Space) : ℍ := ∫ y, (bump n).normed volume y • f (x - y)
lemma moll_eq (f n) : moll f n = (bump n).normed volume ⋆[ContinuousLinearMap.lsmul ℝ ℝ, volume] f := rfl
lemma moll_DC (mf : AEStronglyMeasurable f volume) (cs : HasCompactSupport f) {C} (hC : ∀ x, ‖f x‖ ≤ C) (ν c : ℝ) :
    DC (fun n x => (c + ν * W x) • moll f n x) fun x => (c + ν * W x) • f x := by
  let K := Metric.cthickening 1 (tsupport f)
  have hK : IsCompact K := IsCompact.cthickening cs
  refine ⟨_, (((memLp_indicator_const 2 hK.measurableSet c (.inr hK.measure_ne_top)).add ((W_L2 hK).const_mul ν)).norm.mul_const C), ?_⟩
  --> ⊢ ∀ᵐ (x : Space), (∀ (n : ℕ), ‖… n x‖ ≤ ‖((K.indicator fun x => c) + fun x => ν * K.indicator W x) x‖ * C) ∧ Tendsto (fun x_1 => (fun n x => (c + ν * W x) • moll f n x) x_1 x) atTop (𝓝 ((fun x => (c + ν * W x) • f x) x))
  filter_upwards [ContDiffBump.ae_convolution_tendsto_right_of_locallyIntegrable (φ := bump) (K := 2)
    tendsto_one_div_add_atTop_nhds_zero_nat (.of_forall fun n => by simp only [bump]; /-> n : ℕ  ⊢ 1 / (↑n + 1) ≤ 2 * (1 / (↑n + 1) / 2) -/ linarith)
    ((memLp_top_of_bound mf C (ae_of_all _ hC)).locallyIntegrable le_top)] with x hx
  --> x : Space
  --> hx : Tendsto (fun i => ((bump i).normed volume ⋆[ContinuousLinearMap.lsmul ℝ ℝ, volume] f) x) atTop (𝓝 (f x))
  --> ⊢ (∀ (n : ℕ), ‖(c + ν * W x) • moll f n x‖ ≤ …) ∧ Tendsto (fun x_1 => (c + ν * W x) • moll f x_1 x) atTop (𝓝 ((c + ν * W x) • f x))
  refine ⟨fun n => ?_, hx.const_smul _⟩
  --> n : ℕ
  --> ⊢ ‖(c + ν * W x) • moll f n x‖ ≤ ‖((K.indicator fun x => c) + fun x => ν * K.indicator W x) x‖ * C
  by_cases k : x ∈ K
  --> k : x ∈ K
  · simp only [Pi.add_apply, indicator_of_mem k, norm_smul]; gcongr
    --> ⊢ ‖moll f n x‖ ≤ C
    refine (norm_integral_le_of_norm_le ((bump n).integrable_normed.mul_const C) (ae_of_all _ fun y => ?_)).trans
      (by rw [integral_mul_const, ContDiffBump.integral_normed, one_mul])
    --> y : Space  ⊢ ‖(bump n).normed volume y • f (x - y)‖ ≤ (bump n).normed volume y * C
    have := (bump n).nonneg_normed (μ := volume) y
    --> this : 0 ≤ (bump n).normed volume y
    rw [norm_smul, norm_of_nonneg this]; gcongr; /-> ⊢ ‖f (x - y)‖ ≤ C -/ exact hC _
  --> k : x ∉ K
  · suffices moll f n x = 0 by simp [this, k]
    refine integral_eq_zero_of_ae (ae_of_all _ fun y => by_contra fun h => k ?_)
    --> y : Space;  h : ¬(fun y => (bump n).normed volume y • f (x - y)) y = 0 y  ⊢ x ∈ K
    have h1 : y ∈ Function.support ((bump n).normed volume) := fun e => h (by simp [e])
    rw [ContDiffBump.support_normed_eq, mem_ball_zero_iff] at h1
    --> h1 : ‖y‖ < (bump n).rOut
    refine Metric.mem_cthickening_of_dist_le x (x - y) _ _ (subset_tsupport _ fun e => h (by simp [e])) ?_
    --> ⊢ dist x (x - y) ≤ 1
    simpa using h1.le.trans (div_le_one_of_le₀ (by simp) (by positivity) : 1 / (n + 1 : ℝ) ≤ 1)

structure Kinked (f : Space → ℍ) : Prop where
  lip : LocallyLipschitz f
  cs : HasCompactSupport f
  diff : ∀ᵐ x, DifferentiableAt ℝ f x
lemma Kinked.on (h : Kinked f) (x r) : ∃ K, LipschitzOnWith K f (Metric.closedBall x r) :=
  h.lip.locallyLipschitzOn.exists_lipschitzOnWith_of_compact (isCompact_closedBall x r)
lemma Kinked.test (h : Kinked f) (n) : Test (moll f n) := by
  rw [moll_eq]
  --> ⊢ Test ((bump n).normed volume ⋆[ContinuousLinearMap.lsmul ℝ ℝ, volume] f)
  exact ⟨(bump n).hasCompactSupport_normed.contDiff_convolution_left _ (bump n).contDiff_normed h.lip.continuous.locallyIntegrable,
    (bump n).hasCompactSupport_normed.convolution _ h.cs⟩
lemma Kinked.dir (h : Kinked f) (n x) : Dir (moll f n) x = moll (Dir f) n x := by
  obtain ⟨K, hK⟩ := h.on x (1 + (bump n).rOut)
  --> K : NNReal;  hK : LipschitzOnWith K f (Metric.closedBall x (1 + (bump n).rOut))
  have c (x) : Continuous fun y => (bump n).normed volume y • f (x - y) :=
    (bump n).continuous_normed.smul (h.lip.continuous.comp (by fun_prop))
  have := hasFDerivAt_integral_of_dominated_loc_of_lip (𝕜 := ℝ) (μ := volume) (F := fun x y => (bump n).normed volume y • f (x - y))
    (F' := fun y => (bump n).normed volume y • fderiv ℝ f (x - y)) (Metric.closedBall_mem_nhds x one_pos)
    (.of_forall fun x => (c x).aestronglyMeasurable)
    ((c x).integrable_of_hasCompactSupport (((bump n).hasCompactSupport_normed (μ := volume)).mono fun y hy e => hy (by simp [e])))
    ((bump n).continuous_normed.measurable.smul ((measurable_fderiv ℝ f).comp (by fun_prop))).aestronglyMeasurable
    (ae_of_all _ fun y => ?_) (((bump n).integrable_normed (μ := volume)).mul_const K) ?_
  --> this : Integrable (fun y => (bump n).normed volume y • fderiv ℝ f (x - y)) volume ∧ HasFDerivAt (fun x => ∫ (a : Space), (bump n).normed volume a • f (x - a)) (∫ (a : Space), (bump n).normed volume a • fderiv ℝ f (x - a)) x
  · refine (congrArg slashL this.2.fderiv).trans ((slashL.integral_comp_comm this.1).symm.trans ?_)
    --> ⊢ ∫ (x_1 : Space), slashL ((bump n).normed volume x_1 • fderiv ℝ f (x - x_1)) = moll (Dir f) n x
    simp only [map_smul]; /-> ⊢ ∫ (x_1 : Space), (bump n).normed volume x_1 • slashL (fderiv ℝ f (x - x_1)) = moll (Dir f) n x -/ rfl
  --> y : Space
  --> ⊢ LipschitzOnWith (nnabs ((bump n).normed volume y * ↑K)) (fun x => (bump n).normed volume y • f (x - y)) (Metric.closedBall x 1)
  · refine .of_dist_le_mul fun a ha b hb => ?_
    --> a : Space;  ha : a ∈ Metric.closedBall x 1;  b : Space;  hb : b ∈ Metric.closedBall x 1
    --> ⊢ dist ((bump n).normed volume y • f (a - y)) ((bump n).normed volume y • f (b - y)) ≤ ↑… * dist a b
    by_cases h1 : y ∈ Function.support ((bump n).normed volume)
    --> h1 : y ∈ Function.support ((bump n).normed volume)
    · rw [ContDiffBump.support_normed_eq, mem_ball_zero_iff] at h1
      --> h1 : ‖y‖ < (bump n).rOut
      have (a) (ha : a ∈ Metric.closedBall x 1) : a - y ∈ Metric.closedBall x (1 + (bump n).rOut) := by
        rw [mem_closedBall_iff_norm] at *; rw [sub_right_comm]; /-> ha✝ : ‖a✝ - x‖ ≤ 1;  hb : ‖b - x‖ ≤ 1;  ha : ‖a - x‖ ≤ 1  ⊢ ‖a - x - y‖ ≤ 1 + (bump n).rOut -/ exact norm_sub_le_of_le ha h1.le
      rw [dist_smul₀, coe_nnabs, abs_mul, mul_assoc, NNReal.abs_eq]
      --> ⊢ ‖(bump n).normed volume y‖ * dist (f (a - y)) (f (b - y)) ≤ |(bump n).normed volume y| * (↑K * dist a b)
      exact mul_le_mul_of_nonneg_left (hK.dist_le_mul _ (this a ha) _ (this b hb) |>.trans (by simp)) (abs_nonneg _)
    --> h1 : y ∉ Function.support ((bump n).normed volume)
    · simp [Function.notMem_support.1 h1]
  --> ⊢ ∀ᵐ (a : Space), HasFDerivAt (fun x => (bump n).normed volume a • f (x - a)) ((bump n).normed volume a • fderiv ℝ f (x - a)) x
  · filter_upwards [(Measure.measurePreserving_sub_left volume x).quasiMeasurePreserving.ae h.diff] with y hy
    --> y : Space;  hy : DifferentiableAt ℝ f (x - y)
    --> ⊢ HasFDerivAt (fun x => (bump n).normed volume y • f (x - y)) ((bump n).normed volume y • fderiv ℝ f (x - y)) x
    exact (hy.hasFDerivAt.comp x ((hasFDerivAt_id x).sub_const y)).const_smul ((bump n).normed volume y)
lemma Kinked.pot (h : Kinked f) (ν c : ℝ) : DC (fun n x => (c + ν * W x) • moll f n x) fun x => (c + ν * W x) • f x :=
  have ⟨_, hC⟩ := h.lip.continuous.bounded_above_of_compact_support h.cs
  moll_DC h.lip.continuous.aestronglyMeasurable h.cs hC ν c
lemma Kinked.res (h : Kinked f) (k : Kinked g) (c) : DC (fun n => Res ν c (moll f n) (moll g n)) (Res ν c f g) := by
  refine DC.sub ?_ (h.pot ν c)
  --> ⊢ DC (fun n => Dir (moll g n)) (Dir g)
  obtain ⟨r, hr⟩ := k.cs.isCompact.isBounded.subset_ball 0
  --> r : ℝ;  hr : tsupport g ⊆ Metric.ball 0 r
  obtain ⟨K, hK⟩ := k.on 0 r
  --> K : NNReal;  hK : LipschitzOnWith K g (Metric.closedBall 0 r)
  simpa [fun n => funext (k.dir n)] using moll_DC (Dir_meas g) ((k.cs.fderiv ℝ).comp_left (map_zero slashL)) (C := 3 * K)
    (fun x => (slash_le _).trans (by
      --> x : Space  ⊢ 3 * ‖fderiv ℝ g x‖ ≤ 3 * ↑K
      gcongr
      --> ⊢ ‖fderiv ℝ g x‖ ≤ ↑K
      by_cases hx : x ∈ tsupport g
      --> hx : x ∈ tsupport g
      · exact norm_fderiv_le_of_lipschitzOn ℝ (Metric.closedBall_mem_nhds_of_mem (hr hx)) hK
      --> hx : x ∉ tsupport g
      · rw [fderiv_of_notMem_tsupport ℝ hx, ContinuousLinearMap.opNorm_zero]; exact K.2)) 0 1
lemma Kinked.ach (h : Kinked f) (k : Kinked g) (p : Par s f) : nums ν m e f g ∈ Ach ν m e s := by
  refine ach_limit (by simpa using h.pot 0 1) (by simpa using k.pot 0 1) (fun n => (h.test n).sm.continuous)
    (fun n => (k.test n).sm.continuous) (h.res k _) (k.res h _) fun n => subset_closure ⟨_, _, h.test n, k.test n, fun x => ?_, rfl⟩
  --> n : ℕ;  x : Space  ⊢ moll f n (-x) = s • moll f n x
  rw [moll, moll, ← integral_smul, ← integral_neg_eq_self]
  --> ⊢ ∫ (x_1 : Space), (bump n).normed volume (-x_1) • f (-x - -x_1) = ∫ (a : Space), s • (bump n).normed volume a • f (x - a)
  congr 1; funext y
  --> y : Space  ⊢ (bump n).normed volume (-y) • f (-x - -y) = s • (bump n).normed volume y • f (x - y)
  rw [ContDiffBump.normed_neg, show -x - -y = -(x - y) by abel, p, smul_comm]

def hh (x : Space) : ℝ := ‖x - ee 2‖ * ‖x + ee 2‖
lemma hh_lip (x) : LipAt hh x := LipAt.mul ((lip_dist (-ee 2)).locallyLipschitz x) ((lip_dist _).locallyLipschitz x)
lemma hh_diff : ∀ᵐ x, 0 < hh x ∧ ∃ L : Space →L[ℝ] ℝ, HasFDerivAt hh L x ∧ ‖L‖ ≤ hh x * W x := by
  filter_upwards [ae_off] with x ⟨a, b⟩
  --> x : Space;  a : x - ee 2 ≠ 0;  b : x + ee 2 ≠ 0
  have d (a) (h : x + a ≠ 0) : ∃ L : Space →L[ℝ] ℝ, HasFDerivAt (fun x : Space => ‖x + a‖) L x ∧ ‖L‖ ≤ 1 :=
    ⟨_, ((differentiableAt_id.add_const a).norm ℝ h).hasFDerivAt, norm_fderiv_le_of_lipschitz ℝ (lip_dist a)⟩
  obtain ⟨L, l, l'⟩ := d (-ee 2) a
  --> L : Space →L[ℝ] ℝ;  l : HasFDerivAt (fun x => ‖x + -ee 2‖) L x;  l' : ‖L‖ ≤ 1
  obtain ⟨K, k, k'⟩ := d _ b
  --> K : Space →L[ℝ] ℝ;  k : HasFDerivAt (fun x => ‖x + ee 2‖) K x;  k' : ‖K‖ ≤ 1
  refine ⟨by unfold hh; positivity, _, l.mul k, (norm_add_le _ _).trans ?_⟩
  --> ⊢ ‖‖x + -ee 2‖ • K‖ + ‖‖x + ee 2‖ • L‖ ≤ hh x * W x
  rw [norm_smul, norm_smul, norm_norm, norm_norm, ← sub_eq_add_neg,
    show hh x * W x = ‖x - ee 2‖ * 1 + ‖x + ee 2‖ * 1 by unfold hh W; field_simp; /-> ⊢ ‖x + ee 2‖ + ‖x - ee 2‖ = ‖x - ee 2‖ + ‖x + ee 2‖ -/ ring]
  --> ⊢ ‖x - ee 2‖ * ‖K‖ + ‖x + ee 2‖ * ‖L‖ ≤ ‖x - ee 2‖ * 1 + ‖x + ee 2‖ * 1
  gcongr
def hat : ContDiffBump (0 : ℝ) := ⟨1, 2, one_pos, one_lt_two⟩
def cut (n : ℕ) (p : ℝ) : ℝ := hat ((n + 1 : ℝ)⁻¹ * p) - hat ((n + 1) * p)
lemma hat_one {u : ℝ} (a : 0 ≤ u) (b : u ≤ 1) : hat u = 1 := hat.one_of_mem_closedBall (by simpa [hat, abs_of_nonneg a])
lemma hat_zero {u : ℝ} (b : 2 ≤ u) : hat u = 0 := hat.zero_of_le_dist (by simpa [hat] using b.trans (le_abs_self u))
lemma cut_le (n p) : ‖cut n p‖ ≤ 1 := abs_sub_le_of_nonneg_of_le hat.nonneg hat.le_one hat.nonneg hat.le_one
lemma cut_smooth (n) : ContDiff ℝ 1 (cut n) := (hat.contDiff.comp (by fun_prop)).sub (hat.contDiff.comp (by fun_prop))
lemma cut_deriv : ∃ C, ∀ n p, ∃ d, HasDerivAt (cut n) d p ∧ ‖d * p‖ ≤ C := by
  have s : ContDiff ℝ 1 hat := hat.contDiff
  obtain ⟨C, hC⟩ := (s.continuous_deriv_one.mul continuous_id).bounded_above_of_compact_support hat.hasCompactSupport.deriv.mul_right
  --> C : ℝ;  hC : ∀ (x : ℝ), ‖(deriv ↑hat * id) x‖ ≤ C
  have d (c p : ℝ) := (s.differentiable one_ne_zero _).hasDerivAt.comp p ((hasDerivAt_id p).const_mul c)
  --> d : ∀ (c p : ℝ), HasDerivAt (↑hat ∘ fun y => c * id y) (deriv (↑hat) (c * id p) * (c * 1)) p
  refine ⟨C + C, fun n p => ⟨_, (d _ p).sub (d _ p), ?_⟩⟩
  --> n : ℕ;  p : ℝ
  --> ⊢ ‖(deriv (↑hat) ((↑n + 1)⁻¹ * id p) * ((↑n + 1)⁻¹ * 1) - deriv (↑hat) ((↑n + 1) * id p) * ((↑n + 1) * 1)) * p‖ ≤ C + C
  simp only [sub_mul, mul_one, mul_assoc]
  --> ⊢ ‖deriv (↑hat) ((↑n + 1)⁻¹ * id p) * ((↑n + 1)⁻¹ * p) - deriv (↑hat) ((↑n + 1) * id p) * ((↑n + 1) * p)‖ ≤ C + C
  exact norm_sub_le_of_le (hC _) (hC _)
lemma cut_one {x} (h : 0 < hh x) : ∀ᶠ n : ℕ in atTop, ∀ᶠ y in 𝓝 x, cut n (hh y) = 1 := by
  filter_upwards [tendsto_natCast_atTop_atTop.eventually_gt_atTop (hh x), tendsto_natCast_atTop_atTop.eventually_gt_atTop (2 / hh x)] with n a b
  --> n : ℕ;  a : hh x < ↑n;  b : 2 / hh x < ↑n
  have c : Continuous hh := LocallyLipschitz.continuous hh_lip
  filter_upwards [(c.tendsto x).eventually (gt_mem_nhds a), ((c.tendsto x).const_mul (n : ℝ)).eventually (lt_mem_nhds ((div_lt_iff₀ h).1 b))] with y a b
  --> y : Space;  a : hh y < ↑n;  b : 2 < ↑n * hh y
  have : 0 ≤ hh y := by unfold hh; /-> ⊢ 0 ≤ ‖y - ee 2‖ * ‖y + ee 2‖ -/ positivity
  rw [cut, hat_one (by positivity) (inv_mul_le_one_of_le₀ (by linarith) (by positivity)), hat_zero (by linarith), sub_zero]

structure Singular (f : Space → ℍ) : Prop where
  lip : ∀ x, 0 < hh x → LipAt f x
  diff : ∀ᵐ x, DifferentiableAt ℝ f x
  L2 : ∃ b : Space → ℝ, MemLp b 2 ∧ ∀ᵐ x, ‖f x‖ ≤ b x ∧ W x * ‖f x‖ ≤ b x
def cutoff (f : Space → ℍ) (n : ℕ) (x : Space) : ℍ := cut n (hh x) • f x
lemma Singular.kinked (h : Singular f) (n) : Kinked (cutoff f n) := by
  have n0 : (0 : ℝ) ≤ n := n.cast_nonneg
  have h0 (y) : 0 ≤ hh y := by unfold hh; positivity
  have le (y) : (n + 1 : ℝ)⁻¹ * hh y ≤ (n + 1) * hh y :=
    mul_le_mul_of_nonneg_right ((inv_le_one_of_one_le₀ (by linarith)).trans (by linarith)) (h0 y)
  refine ⟨fun x => ?_, .intro (isCompact_closedBall 0 (2 * n + 3)) fun x hx => ?_, ?_⟩
  --> x : Space  ⊢ ∃ K, ∃ t ∈ 𝓝 x, LipschitzOnWith K (cutoff f n) t
  · rcases (h0 x).lt_or_eq with p | p
    --> p : 0 < hh x
    · exact ((hh_lip x).smooth (cut_smooth n).contDiffAt).smul (h.lip x p)
    --> p : 0 = hh x
    have z (y) (hy : (n + 1) * hh y < 1) : cutoff f n y = 0 := by
      have := h0 y
      --> this : 0 ≤ hh y
      rw [cutoff, cut, hat_one (by positivity) ((le y).trans hy.le), hat_one (by positivity) hy.le]; /-> ⊢ (1 - 1) • f y = 0 -/ simp
    exact ⟨0, _, (((LocallyLipschitz.continuous hh_lip).tendsto x).const_mul (n + 1 : ℝ)).eventually
      (gt_mem_nhds (by simp [← p] : _ < (1 : ℝ))), fun a ha b hb => by simp [z a ha, z b hb]⟩
  --> x : Space;  hx : x ∉ Metric.closedBall 0 (2 * ↑n + 3)  ⊢ cutoff f n x = 0
  · have e1 : ‖ee 2‖ = 1 := by simp [ee]
    have : 2 ≤ (n + 1 : ℝ)⁻¹ * hh x := by
      rw [le_inv_mul_iff₀ (by positivity), ← mul_one (_ * 2)]
      --> ⊢ (↑n + 1) * 2 * 1 ≤ hh x
      rw [mem_closedBall_zero_iff] at hx
      --> hx : ¬‖x‖ ≤ 2 * ↑n + 3
      exact mul_le_mul (by linarith [norm_sub_norm_le x (ee 2)]) (by linarith [norm_le_add_norm_add x (ee 2)]) zero_le_one (norm_nonneg _)
    rw [cutoff, cut, hat_zero this, hat_zero (this.trans (le x))]; /-> ⊢ (0 - 0) • f x = 0 -/ simp
  --> ⊢ ∀ᵐ (x : Space), DifferentiableAt ℝ (cutoff f n) x
  · filter_upwards [h.diff, hh_diff] with x a ⟨_, L, b, _⟩
    --> x : Space;  a : DifferentiableAt ℝ f x;  left✝ : 0 < hh x;  L : Space →L[ℝ] ℝ;  b : HasFDerivAt hh L x
    --> right✝ : ‖L‖ ≤ hh x * W x
    exact (((cut_smooth n).differentiable one_ne_zero _).comp x b.differentiableAt).smul a
lemma Singular.dc (h : Singular f) : DC (cutoff f) f := by
  obtain ⟨b, hb, l⟩ := h.L2
  --> b : Space → ℝ;  hb : MemLp b 2 volume;  l : ∀ᵐ (x : Space), ‖f x‖ ≤ b x ∧ W x * ‖f x‖ ≤ b x
  refine ⟨b, hb, ?_⟩
  --> ⊢ ∀ᵐ (x : Space), (∀ (n : ℕ), ‖cutoff f n x‖ ≤ b x) ∧ Tendsto (fun x_1 => cutoff f x_1 x) atTop (𝓝 (f x))
  filter_upwards [l, hh_diff] with x l p
  --> x : Space;  l : ‖f x‖ ≤ b x ∧ W x * ‖f x‖ ≤ b x
  --> p : 0 < hh x ∧ ∃ L, HasFDerivAt hh L x ∧ ‖L‖ ≤ hh x * W x
  refine ⟨fun n => ?_, tendsto_const_nhds.congr' ((cut_one p.1).mono fun n e => by simp [cutoff, e.self_of_nhds])⟩
  --> n : ℕ  ⊢ ‖cutoff f n x‖ ≤ b x
  rw [cutoff, norm_smul]; /-> ⊢ ‖cut n (hh x)‖ * ‖f x‖ ≤ b x -/ exact (mul_le_of_le_one_left (norm_nonneg _) (cut_le _ _)).trans l.1
def Dom (f : Space → ℍ) : Prop := ∃ b : Space → ℝ, MemLp b 2 ∧ ∀ᵐ x, ‖f x‖ ≤ b x
lemma Singular.res {c} (k : Singular g) (r : Dom (Res ν c f g)) : DC (fun n => Res ν c (cutoff f n) (cutoff g n)) (Res ν c f g) := by
  obtain ⟨b, hb, l⟩ := k.L2
  --> b : Space → ℝ;  hb : MemLp b 2 volume;  l : ∀ᵐ (x : Space), ‖g x‖ ≤ b x ∧ W x * ‖g x‖ ≤ b x
  obtain ⟨a, ha, r⟩ := r
  --> a : Space → ℝ;  ha : MemLp a 2 volume;  r : ∀ᵐ (x : Space), ‖Res ν c f g x‖ ≤ a x
  obtain ⟨C, hC⟩ := cut_deriv
  --> C : ℝ;  hC : ∀ (n : ℕ) (p : ℝ), ∃ d, HasDerivAt (cut n) d p ∧ ‖d * p‖ ≤ C
  refine ⟨_, ha.add ((hb.const_mul C).const_mul 3), ?_⟩
  --> ⊢ ∀ᵐ (x : Space), (∀ (n : ℕ), ‖… n x‖ ≤ (a + fun x => 3 * (C * b x)) x) ∧ Tendsto (fun x_1 => (fun n => Res ν c (cutoff f n) (cutoff g n)) x_1 x) atTop (𝓝 (Res ν c f g x))
  filter_upwards [l, r, hh_diff, k.diff] with x l r ⟨p, L, hL, nL⟩ dg
  --> x : Space;  l : ‖g x‖ ≤ b x ∧ W x * ‖g x‖ ≤ b x;  r : ‖Res ν c f g x‖ ≤ a x;  p : 0 < hh x
  --> L : Space →L[ℝ] ℝ;  hL : HasFDerivAt hh L x;  nL : ‖L‖ ≤ hh x * W x;  dg : DifferentiableAt ℝ g x
  --> ⊢ (∀ (n : ℕ), ‖Res ν c (cutoff f n) (cutoff g n) x‖ ≤ (a + fun x => 3 * (C * b x)) x) ∧ Tendsto (fun x_1 => Res ν c (cutoff f x_1) (cutoff g x_1) x) atTop (𝓝 (Res ν c f g x))
  refine ⟨fun n => ?_, tendsto_const_nhds.congr' ((cut_one p).mono fun n e => ?_)⟩
  --> n : ℕ  ⊢ ‖Res ν c (cutoff f n) (cutoff g n) x‖ ≤ (a + fun x => 3 * (C * b x)) x
  · obtain ⟨d, hd, nd⟩ := hC n (hh x)
    --> d : ℝ;  hd : HasDerivAt (cut n) d (hh x);  nd : ‖d * hh x‖ ≤ C
    have : HasFDerivAt (cutoff g n) _ x := (hd.comp_hasFDerivAt x hL).smul dg.hasFDerivAt
    --> this : HasFDerivAt (cutoff g n) ((cut n ∘ hh) x • fderiv ℝ g x + (d • L).smulRight (g x)) x
    have : Res ν c (cutoff f n) (cutoff g n) x = cut n (hh x) • Res ν c f g x + slash ((d • L).smulRight (g x)) := by
      rw [Res, Dir, this.fderiv]
      --> ⊢ slash ((cut n ∘ hh) x • fderiv ℝ g x + (d • L).smulRight (g x)) - (c + ν * W x) • cutoff f n x = …
      simp only [Res, Dir, cutoff, show slash = slashL from rfl, map_add, map_smul, Function.comp]; /-> ⊢ cut n (hh x) • slashL (fderiv ℝ g x) + slashL ((d • L).smulRight (g x)) - (c + ν * W x) • cut n (hh x) • f x = cut n (hh x) • (slashL (fderiv ℝ g x) - (c + ν * W x) • f x) + slashL ((d • L).smulRight (g x)) -/ module
    rw [this]
    --> ⊢ ‖cut n (hh x) • Res ν c f g x + slash ((d • L).smulRight (g x))‖ ≤ (a + fun x => 3 * (C * b x)) x
    refine norm_add_le_of_le (by rw [norm_smul]; /-> ⊢ ‖cut n (hh x)‖ * ‖Res ν c f g x‖ ≤ a x -/ exact (mul_le_of_le_one_left (norm_nonneg _) (cut_le _ _)).trans r)
      ((slash_le _).trans (mul_le_mul_of_nonneg_left ?_ zero_le_three))
    --> ⊢ ‖(d • L).smulRight (g x)‖ ≤ C * b x
    rw [norm_mul, norm_of_nonneg p.le] at nd
    --> nd : ‖d‖ * hh x ≤ C
    have := W_nonneg x
    --> this : 0 ≤ W x
    calc _ ≤ ‖d‖ * (hh x * W x) * ‖g x‖ := by rw [ContinuousLinearMap.norm_smulRight_apply, norm_smul]; /-> ⊢ ‖d‖ * ‖L‖ * ‖g x‖ ≤ ‖d‖ * (hh x * W x) * ‖g x‖ -/ gcongr
      _ = ‖d‖ * hh x * (W x * ‖g x‖) := by ring
      _ ≤ _ := mul_le_mul nd l.2 (by positivity) (le_trans (by positivity) nd)
  --> n : ℕ;  e : ∀ᶠ (y : Space) in 𝓝 x, cut n (hh y) = 1
  --> ⊢ Res ν c f g x = (fun x_1 => Res ν c (cutoff f x_1) (cutoff g x_1) x) n
  · have : cutoff g n =ᶠ[𝓝 x] g := e.mono fun y e => by simp [cutoff, e]
    simp only [Res, Dir, this.fderiv_eq]; /-> ⊢ slash (fderiv ℝ g x) - (c + ν * W x) • f x = slash (fderiv ℝ g x) - (c + ν * W x) • cutoff f n x -/ simp [cutoff, e.self_of_nhds]
theorem Singular.ach (h : Singular f) (k : Singular g) (p : Par s f) (a : Dom (Res ν e f g)) (b : Dom (Res ν (2 * m + e) g f)) :
    nums ν m e f g ∈ Ach ν m e s :=
  ach_limit h.dc k.dc (fun n => (h.kinked n).lip.continuous) (fun n => (k.kinked n).lip.continuous) (k.res a) (h.res b)
    fun n => (h.kinked n).ach (k.kinked n) fun x => by
      --> ⊢ cutoff f n (-x) = s • cutoff f n x
      simp only [cutoff, hh, neg_r1, neg_r2, p x, mul_comm ‖x + ee 2‖]; /-> ⊢ cut n (‖x - ee 2‖ * ‖x + ee 2‖) • s • f x = s • cut n (‖x - ee 2‖ * ‖x + ee 2‖) • f x -/ exact smul_comm _ _ _
lemma Singular.meas (h : Singular f) : AEStronglyMeasurable f volume :=
  have ⟨_, _, l⟩ := h.dc
  aestronglyMeasurable_of_tendsto_ae atTop (fun n => (h.kinked n).lip.continuous.aestronglyMeasurable) (l.mono fun _ h => h.2)
lemma Singular.memLp (h : Singular f) : MemLp f 2 := have ⟨_, a, l⟩ := h.L2; a.mono' h.meas (l.mono fun _ h => h.1)
lemma Singular.resLp {c} (h : Singular f) (r : Dom (Res ν c f g)) : MemLp (Res ν c f g) 2 :=
  have ⟨_, a, l⟩ := r
  a.mono' ((Dir_meas g).sub ((Measurable.aestronglyMeasurable (f := fun x => c + ν * W x) (by fun_prop)).smul h.meas)) l
end

/-! ## Prolate spheroidal coordinates -/
/-- Change of variables in the plane. -/
lemma cv2 {f g f1 f2 g1 g2 : ℝ × ℝ → ℝ} {s t : Set (ℝ × ℝ)} (hs : MeasurableSet s) (b : BijOn (fun p => (f p, g p)) s t)
    (d : Differentiable ℝ fun p => (f p, g p))
    (d1 : ∀ p : ℝ × ℝ, HasDerivAt (fun x => (f (x, p.2), g (x, p.2))) (f1 p, g1 p) p.1)
    (d2 : ∀ p : ℝ × ℝ, HasDerivAt (fun x => (f (p.1, x), g (p.1, x))) (f2 p, g2 p) p.2)
    (J : ℝ × ℝ → ℝ) (hJ : ∀ p ∈ s, |f1 p * g2 p - f2 p * g1 p| = J p) :
    (∀ F : ℝ × ℝ → ENNReal, ∫⁻ p in t, F p = ∫⁻ p in s, .ofReal (J p) * F (f p, g p)) ∧
    ∀ (F : ℝ × ℝ → ℝ) v, HI (volume.restrict s) (fun p => J p * F (f p, g p)) v → HI (volume.restrict t) F v := by
  have D (p) (_ : p ∈ s) := (d p).hasFDerivAt.hasFDerivWithinAt (s := s)
  --> D : ∀ p ∈ s, HasFDerivWithinAt (fun p => (f p, g p)) (fderiv ℝ (fun p => (f p, g p)) p) s p
  have e (p) (hp : p ∈ s) : |(fderiv ℝ (fun p => (f p, g p)) p).det| = J p := by
    have a := ((d p).hasFDerivAt.comp_hasDerivAt p.1 ((hasDerivAt_id p.1).prodMk (hasDerivAt_const _ p.2))).unique (d1 p)
    --> a : (fderiv ℝ (fun p => (f p, g p)) p) (1, 0) = (f1 p, g1 p)
    have b := ((d p).hasFDerivAt.comp_hasDerivAt p.2 ((hasDerivAt_const _ p.1).prodMk (hasDerivAt_id p.2))).unique (d2 p)
    --> b : (fderiv ℝ (fun p => (f p, g p)) p) (0, 1) = (f2 p, g2 p)
    rw [← hJ p hp, ContinuousLinearMap.det, ← LinearMap.det_toMatrix (Module.Basis.finTwoProd ℝ), Matrix.det_fin_two]
    simp [LinearMap.toMatrix_apply, a, b]
  rw [← b.image_eq]
  --> ⊢ (∀ (F : ℝ × ℝ → ENNReal), ∫⁻ (p : ℝ × ℝ) in (fun p => (f p, g p)) '' s, F p = …) ∧ ∀ (F : ℝ × ℝ → ℝ) (v : ℝ), … → HI (volume.restrict ((fun p => (f p, g p)) '' s)) F v
  refine ⟨fun F => ?_, fun F v h => ?_⟩
  --> F : ℝ × ℝ → ENNReal
  --> ⊢ ∫⁻ (p : ℝ × ℝ) in (fun p => (f p, g p)) '' s, F p = ∫⁻ (p : ℝ × ℝ) in s, ENNReal.ofReal (J p) * F (f p, g p)
  · rw [lintegral_image_eq_lintegral_abs_det_fderiv_mul volume hs D b.injOn]
    --> ⊢ ∫⁻ (x : ℝ × ℝ) in s, ENNReal.ofReal |(fderiv ℝ (fun p => (f p, g p)) x).det| * F (f x, g x) = …
    exact setLIntegral_congr_fun hs fun p hp => by rw [e p hp]
  --> F : ℝ × ℝ → ℝ;  v : ℝ;  h : HI (volume.restrict s) (fun p => J p * F (f p, g p)) v
  · have h := h.congr_ae (g := fun p => |(fderiv ℝ (fun p => (f p, g p)) p).det| • F (f p, g p))
      (ae_restrict_of_forall_mem hs fun p hp => by rw [e p hp]; /-> p : ℝ × ℝ;  hp : p ∈ s  ⊢ J p * F (f p, g p) = J p • F (f p, g p) -/ rfl)
    --> h : HI (volume.restrict s) (fun p => |(fderiv ℝ (fun p => (f p, g p)) p).det| • F (f p, g p)) v
    exact ⟨(integrableOn_image_iff_integrableOn_abs_det_fderiv_smul volume hs D b.injOn F).2 h.1,
      (integral_image_eq_integral_abs_det_fderiv_smul volume hs D b.injOn F).trans h.2⟩

def vec (x y z : ℝ) : Space := x • ee 0 + y • ee 1 + z • ee 2
def cyl (z ρ φ : ℝ) : Space := vec (ρ * cos φ) (ρ * sin φ) z
abbrev P3 := (ℝ × ℝ) × ℝ
def prol (p : P3) : Space := cyl (cosh p.1.1 * cos p.1.2) (sinh p.1.1 * sin p.1.2) p.2
def quad : Set (ℝ × ℝ) := Ioi 0 ×ˢ Ioo 0 (π / 2)
def strip : Set (ℝ × ℝ) := Ioi 0 ×ˢ Ioo 0 1
lemma quad_meas : MeasurableSet quad := measurableSet_Ioi.prod measurableSet_Ioo
lemma strip_meas : MeasurableSet strip := measurableSet_Ioi.prod measurableSet_Ioo
def jac (p : ℝ × ℝ) : ℝ := (sinh p.1 ^ 2 + sin p.2 ^ 2) * (sinh p.1 * sin p.2)
lemma quad_pos {p} (h : p ∈ quad) : 0 < sinh p.1 ∧ 0 < sin p.2 ∧ 1 < cosh p.1 ∧ 0 < cos p.2 ∧ cos p.2 < 1 := by
  obtain ⟨a, b, c⟩ := h
  --> a : p.1 ∈ Ioi 0;  b : 0 < p.2;  c : p.2 < π / 2
  have s := sin_pos_of_pos_of_lt_pi b (by linarith)
  --> s : 0 < sin p.2
  exact ⟨sinh_pos_iff.2 a, s, one_lt_cosh.2 (ne_of_gt a), cos_pos_of_mem_Ioo ⟨by linarith, c⟩, by nlinarith [sin_sq_add_cos_sq p.2]⟩
lemma jac_pos {p} (h : p ∈ quad) : 0 < jac p := by obtain ⟨a, b, _⟩ := quad_pos h; unfold jac; /-> a : 0 < sinh p.1;  b : 0 < sin p.2;  right✝ : 1 < cosh p.1 ∧ 0 < cos p.2 ∧ cos p.2 < 1  ⊢ 0 < (sinh p.1 ^ 2 + sin p.2 ^ 2) * (sinh p.1 * sin p.2) -/ positivity
lemma bij_strip : BijOn (fun p : ℝ × ℝ => (cosh p.1 - 1, 1 - cos p.2)) quad strip := by
  refine ⟨fun p h => have ⟨_, _, a, b, c⟩ := quad_pos h; ⟨sub_pos.2 a, sub_pos.2 c, sub_lt_self _ b⟩, fun p ⟨a, b, c⟩ q ⟨a', b', c'⟩ e => ?_, fun p ⟨a, b, c⟩ => ?_⟩
  --> p : ℝ × ℝ;  x✝¹ : p ∈ quad;  q : ℝ × ℝ;  x✝ : q ∈ quad
  --> e : (fun p => (cosh p.1 - 1, 1 - cos p.2)) p = (fun p => (cosh p.1 - 1, 1 - cos p.2)) q
  --> a : p.1 ∈ Ioi 0;  b : 0 < p.2;  c : p.2 < π / 2;  a' : q.1 ∈ Ioi 0;  b' : 0 < q.2;  c' : q.2 < π / 2
  --> ⊢ p = q
  · simp only [Prod.mk.injEq, sub_left_inj, sub_right_inj] at e
    --> e : cosh p.1 = cosh q.1 ∧ cos p.2 = cos q.2
    exact Prod.ext (cosh_strictMonoOn.injOn (mem_Ici.2 (le_of_lt a)) (mem_Ici.2 (le_of_lt a')) e.1)
      (injOn_cos ⟨b.le, by linarith⟩ ⟨b'.le, by linarith⟩ e.2)
  --> p : ℝ × ℝ;  x✝ : p ∈ strip;  a : p.1 ∈ Ioi 0;  b : 0 < p.2;  c : p.2 < 1
  --> ⊢ p ∈ (fun p => (cosh p.1 - 1, 1 - cos p.2)) '' quad
  · have a : 0 < p.1 := a
    refine ⟨(arcosh (1 + p.1), arccos (1 - p.2)), ⟨arcosh_pos (by linarith), arccos_pos.2 (by linarith), arccos_lt_pi_div_two.2 (by linarith)⟩, ?_⟩
    --> ⊢ (fun p => (cosh p.1 - 1, 1 - cos p.2)) (arcosh (1 + p.1), arccos (1 - p.2)) = p
    simp [cosh_arcosh (x := 1 + p.1) (by linarith), cos_arccos (x := 1 - p.2) (by linarith) (by linarith)]
lemma r1_sq (x : Space) : ‖x - ee 2‖ ^ 2 = x 0 ^ 2 + x 1 ^ 2 + (x 2 - 1) ^ 2 := by
  simp [EuclideanSpace.norm_sq_eq, Fin.sum_univ_three, ee]
lemma r2_sq (x : Space) : ‖x + ee 2‖ ^ 2 = x 0 ^ 2 + x 1 ^ 2 + (x 2 + 1) ^ 2 := by
  simp [EuclideanSpace.norm_sq_eq, Fin.sum_univ_three, ee]
def xi (x : Space) : ℝ := (‖x + ee 2‖ + ‖x - ee 2‖) / 2
def eta (x : Space) : ℝ := (‖x + ee 2‖ - ‖x - ee 2‖) / 2
lemma prol_xi (p) : xi (prol p) = cosh p.1.1 ∧ eta (prol p) = cos p.1.2 := by
  have c := one_le_cosh p.1.1
  --> c : 1 ≤ cosh p.1.1
  have a : ‖prol p - ee 2‖ = cosh p.1.1 - cos p.1.2 := by
    rw [← sq_eq_sq₀ (norm_nonneg _) (by linarith [cos_le_one p.1.2]), r1_sq]
    --> ⊢ (prol p).ofLp 0 ^ 2 + (prol p).ofLp 1 ^ 2 + ((prol p).ofLp 2 - 1) ^ 2 = (cosh p.1.1 - cos p.1.2) ^ 2
    simp [prol, cyl, vec, ee, mul_pow, sin_sq, sinh_sq]; /-> ⊢ (cosh p.1.1 ^ 2 - 1) * (1 - cos p.1.2 ^ 2) * cos p.2 ^ 2 + (cosh p.1.1 ^ 2 - 1) * (1 - cos p.1.2 ^ 2) * (1 - cos p.2 ^ 2) + (cosh p.1.1 * cos p.1.2 - 1) ^ 2 = (cosh p.1.1 - cos p.1.2) ^ 2 -/ ring
  have b : ‖prol p + ee 2‖ = cosh p.1.1 + cos p.1.2 := by
    rw [← sq_eq_sq₀ (norm_nonneg _) (by linarith [neg_one_le_cos p.1.2]), r2_sq]
    --> ⊢ (prol p).ofLp 0 ^ 2 + (prol p).ofLp 1 ^ 2 + ((prol p).ofLp 2 + 1) ^ 2 = (cosh p.1.1 + cos p.1.2) ^ 2
    simp [prol, cyl, vec, ee, mul_pow, sin_sq, sinh_sq]; /-> ⊢ (cosh p.1.1 ^ 2 - 1) * (1 - cos p.1.2 ^ 2) * cos p.2 ^ 2 + (cosh p.1.1 ^ 2 - 1) * (1 - cos p.1.2 ^ 2) * (1 - cos p.2 ^ 2) + (cosh p.1.1 * cos p.1.2 + 1) ^ 2 = (cosh p.1.1 + cos p.1.2) ^ 2 -/ ring
  rw [xi, eta, a, b]; /-> ⊢ (cosh p.1.1 + cos p.1.2 + (cosh p.1.1 - cos p.1.2)) / 2 = cosh p.1.1 ∧ (cosh p.1.1 + cos p.1.2 - (cosh p.1.1 - cos p.1.2)) / 2 = cos p.1.2 -/ constructor <;> ring
lemma bij_quad : BijOn (fun p : ℝ × ℝ => (cosh p.1 * cos p.2, sinh p.1 * sin p.2)) quad (Ioi 0 ×ˢ Ioi 0) := by
  refine ⟨fun p h => ?_, fun p a q b e => bij_strip.injOn a b ?_, ?_⟩
  --> p : ℝ × ℝ;  h : p ∈ quad  ⊢ (fun p => (cosh p.1 * cos p.2, sinh p.1 * sin p.2)) p ∈ Ioi 0 ×ˢ Ioi 0
  · obtain ⟨a, b, c, d, _⟩ := quad_pos h
    --> a : 0 < sinh p.1;  b : 0 < sin p.2;  c : 1 < cosh p.1;  d : 0 < cos p.2;  right✝ : cos p.2 < 1
    exact ⟨mul_pos (cosh_pos _) d, mul_pos a b⟩
  --> p : ℝ × ℝ;  a : p ∈ quad;  q : ℝ × ℝ;  b : q ∈ quad
  --> e : (fun p => (cosh p.1 * cos p.2, sinh p.1 * sin p.2)) p = (fun p => (cosh p.1 * cos p.2, sinh p.1 * sin p.2)) q
  --> ⊢ (cosh p.1 - 1, 1 - cos p.2) = (cosh q.1 - 1, 1 - cos q.2)
  · have : prol (p, 0) = prol (q, 0) := congrArg (fun r : ℝ × ℝ => cyl r.1 r.2 0) e
    have u := prol_xi (p, 0)
    --> u : xi (prol (p, 0)) = cosh (p, 0).1.1 ∧ eta (prol (p, 0)) = cos (p, 0).1.2
    have v := prol_xi (q, 0)
    --> v : xi (prol (q, 0)) = cosh (q, 0).1.1 ∧ eta (prol (q, 0)) = cos (q, 0).1.2
    simp only [this, v] at u; /-> u : cosh q.1 = cosh p.1 ∧ cos q.2 = cos p.2 -/ simp only [u]
  --> ⊢ SurjOn (fun p => (cosh p.1 * cos p.2, sinh p.1 * sin p.2)) quad (Ioi 0 ×ˢ Ioi 0)
  · rintro ⟨z, ρ⟩ ⟨hz : 0 < z, hρ : 0 < ρ⟩
    --> z ρ : ℝ;  hz : 0 < z;  hρ : 0 < ρ
    --> ⊢ (z, ρ) ∈ (fun p => (cosh p.1 * cos p.2, sinh p.1 * sin p.2)) '' quad
    obtain ⟨a, a0, ha⟩ : ∃ a : ℝ, 0 < a ∧ a ^ 2 = ρ ^ 2 + (z - 1) ^ 2 := ⟨√_, sqrt_pos.2 (by positivity), sq_sqrt (by positivity)⟩
    obtain ⟨b, b0, hb⟩ : ∃ a : ℝ, 0 < a ∧ a ^ 2 = ρ ^ 2 + (z + 1) ^ 2 := ⟨√_, sqrt_pos.2 (by positivity), sq_sqrt (by positivity)⟩
    have l1 := abs_lt_of_sq_lt_sq' (by nlinarith : (z - 1) ^ 2 < a ^ 2) a0.le
    --> l1 : -a < z - 1 ∧ z - 1 < a
    have l2 := abs_lt_of_sq_lt_sq' (by nlinarith : (z + 1) ^ 2 < b ^ 2) b0.le
    --> l2 : -b < z + 1 ∧ z + 1 < b
    have l3 := abs_lt_of_sq_lt_sq' (by linarith : a ^ 2 < b ^ 2) b0.le
    --> l3 : -b < a ∧ a < b
    have l4 := abs_lt_of_sq_lt_sq' (by linarith : b ^ 2 < (a + 2) ^ 2) (by linarith)
    --> l4 : -(a + 2) < b ∧ b < a + 2
    obtain ⟨p, hp, e⟩ := bij_strip.surjOn (a := ((a + b) / 2 - 1, 1 - (b - a) / 2))
      ⟨mem_Ioi.2 (by dsimp; linarith), by dsimp; linarith, by dsimp; /-> ⊢ 1 - (b - a) / 2 < 1 -/ linarith⟩
    --> p : ℝ × ℝ;  hp : p ∈ quad
    --> e : (fun p => (cosh p.1 - 1, 1 - cos p.2)) p = ((a + b) / 2 - 1, 1 - (b - a) / 2)
    simp only [Prod.mk.injEq, sub_left_inj, sub_right_inj] at e
    --> e : cosh p.1 = (a + b) / 2 ∧ cos p.2 = (b - a) / 2
    obtain ⟨u, v, _⟩ := quad_pos hp
    --> u : 0 < sinh p.1;  v : 0 < sin p.2;  right✝ : 1 < cosh p.1 ∧ 0 < cos p.2 ∧ cos p.2 < 1
    have e1 : cosh p.1 * cos p.2 = z := by rw [e.1, e.2]; /-> ⊢ (a + b) / 2 * ((b - a) / 2) = z -/ linarith
    have e2 : cosh p.1 ^ 2 + cos p.2 ^ 2 = ρ ^ 2 + z ^ 2 + 1 := by rw [e.1, e.2]; /-> ⊢ ((a + b) / 2) ^ 2 + ((b - a) / 2) ^ 2 = ρ ^ 2 + z ^ 2 + 1 -/ linarith
    refine ⟨p, hp, Prod.ext e1 ((sq_eq_sq₀ (mul_pos u v).le hρ.le).1 ?_)⟩
    --> ⊢ (sinh p.1 * sin p.2) ^ 2 = ρ ^ 2
    rw [mul_pow, sinh_sq, sin_sq]; rw [← e1] at e2; /-> e2 : cosh p.1 ^ 2 + cos p.2 ^ 2 = ρ ^ 2 + (cosh p.1 * cos p.2) ^ 2 + 1  ⊢ (cosh p.1 ^ 2 - 1) * (1 - cos p.2 ^ 2) = ρ ^ 2 -/ linarith

lemma vec_preserving : MeasurePreserving fun p : ℝ × ℝ × ℝ => vec p.2.1 p.2.2 p.1 := by
  convert (PiLp.volume_preserving_toLp (Fin 3)).comp (((volume_preserving_piFinSuccAbove (fun _ : Fin 3 => ℝ) 2).symm _).comp
    ((MeasurePreserving.id volume).prod ((volume_preserving_finTwoArrow ℝ).symm _))) using 1
  --> ⊢ (fun p => vec p.2.1 p.2.2 p.1) = WithLp.toLp 2 ∘ ⇑(MeasurableEquiv.piFinSuccAbove (fun x => ℝ) 2).symm ∘ Prod.map id ⇑MeasurableEquiv.finTwoArrow.symm
  · funext p; ext i; /-> p : ℝ × ℝ × ℝ;  i : Fin 3  ⊢ (vec p.2.1 p.2.2 p.1).ofLp i = ((WithLp.toLp 2 ∘ …) p).ofLp i -/ fin_cases i <;> simp [vec, ee] <;> rfl
  --> ⊢ volume = volume.prod volume
  · rfl
def circ : Measure ℝ := volume.restrict (Ioc (-π) π)
instance : SFinite circ := by unfold circ; /-> ⊢ SFinite (volume.restrict (Ioc (-π) π)) -/ infer_instance
@[fun_prop] lemma prol_smooth : ContDiff ℝ (⊤ : ℕ∞) prol := by unfold prol cyl vec; /-> ⊢ ContDiff ℝ ↑⊤ fun p => (sinh p.1.1 * sin p.1.2 * cos p.2) • ee 0 + (sinh p.1.1 * sin p.1.2 * sin p.2) • ee 1 + (cosh p.1.1 * cos p.1.2) • ee 2 -/ fun_prop
@[fun_prop] lemma prol_cont : Continuous prol := prol_smooth.continuous
@[fun_prop] lemma jac_cont : Continuous jac := by unfold jac; /-> ⊢ Continuous fun p => (sinh p.1 ^ 2 + sin p.2 ^ 2) * (sinh p.1 * sin p.2) -/ fun_prop
lemma lint_prol {F : Space → ENNReal} (hF : Measurable F) (ev : ∀ x, F (-x) = F x) :
    ∫⁻ x, F x = 2 * ∫⁻ p in quad, .ofReal (jac p) * ∫⁻ φ, F (prol (p, φ)) ∂circ := by
  let G (z : ℝ) := ∫⁻ q : ℝ × ℝ, F (vec q.1 q.2 z)
  have ge (z) : G (-z) = G z := by
    simp only [G]; rw [← lintegral_neg_eq_self]; congr 1; funext q; rw [← ev]; /-> q : ℝ × ℝ  ⊢ F (-vec (-q).1 (-q).2 (-z)) = F (vec q.1 q.2 z) -/ simp [vec, add_comm]
  have h1 : ∫⁻ x, F x = 2 * ∫⁻ z in Ioi 0, G z := by
    rw [← vec_preserving.lintegral_comp hF, Measure.volume_eq_prod, lintegral_prod _ (by unfold vec; /-> ⊢ AEMeasurable (fun a => F (a.2.1 • ee 0 + a.2.2 • ee 1 + a.1 • ee 2)) (volume.prod volume) -/ fun_prop),
      ← lintegral_add_compl _ (measurableSet_Ioi (a := (0 : ℝ))), two_mul, compl_Ioi, ← restrict_Iio_eq_restrict_Iic]
    --> ⊢ ∫⁻ (x : ℝ) in Ioi 0, ∫⁻ (y : ℝ × ℝ), F (vec (x, y).2.1 (x, y).2.2 (x, y).1) ∂volume + ∫⁻ (x : ℝ) in Iio 0, ∫⁻ (y : ℝ × ℝ), F (vec (x, y).2.1 (x, y).2.2 (x, y).1) ∂volume = (∫⁻ (z : ℝ) in Ioi 0, G z) + ∫⁻ (z : ℝ) in Ioi 0, G z
    congr 1
    --> ⊢ ∫⁻ (x : ℝ) in Iio 0, ∫⁻ (y : ℝ × ℝ), F (vec (x, y).2.1 (x, y).2.2 (x, y).1) ∂volume = ∫⁻ (z : ℝ) in Ioi 0, G z
    simpa [ge] using (Measure.measurePreserving_neg (volume : Measure ℝ)).setLIntegral_comp_preimage_emb measurableEmbedding_neg G (Ioi 0)
  let H (p : ℝ × ℝ) := ENNReal.ofReal p.2 * ∫⁻ φ, F (cyl p.1 p.2 φ) ∂circ
  have mH : Measurable H := Measurable.mul (by fun_prop) (Measurable.lintegral_prod_right'
    (f := fun p : P3 => F (cyl p.1.1 p.1.2 p.2)) (by unfold cyl vec; /-> ⊢ Measurable fun p => F ((p.1.2 * cos p.2) • ee 0 + (p.1.2 * sin p.2) • ee 1 + p.1.1 • ee 2) -/ fun_prop))
  have h2 (z) : G z = ∫⁻ ρ in Ioi 0, H (z, ρ) := by
    simp only [G, H]
    --> ⊢ ∫⁻ (q : ℝ × ℝ), F (vec q.1 q.2 z) = ∫⁻ (ρ : ℝ) in Ioi 0, ENNReal.ofReal ρ * ∫⁻ (φ : ℝ), F (cyl z ρ φ) ∂circ
    rw [← lintegral_comp_polarCoord_symm]
    --> ⊢ ∫⁻ (p : ℝ × ℝ) in polarCoord.target, ENNReal.ofReal p.1 • F (vec (↑polarCoord.symm p).1 (↑polarCoord.symm p).2 z) = …
    simp only [polarCoord_target, polarCoord_symm_apply, smul_eq_mul]
    --> ⊢ ∫⁻ (p : ℝ × ℝ) in Ioi 0 ×ˢ Ioo (-π) π, ENNReal.ofReal p.1 * F (vec (p.1 * cos p.2) (p.1 * sin p.2) z) = …
    rw [Measure.volume_eq_prod, setLIntegral_prod _ (by unfold vec; fun_prop), restrict_Ioo_eq_restrict_Ioc]
    --> ⊢ ∫⁻ (x : ℝ) in Ioi 0, ∫⁻ (y : ℝ) in Ioc (-π) π, ENNReal.ofReal (x, y).1 * F (vec ((x, y).1 * cos (x, y).2) ((x, y).1 * sin (x, y).2) z) = …
    exact lintegral_congr fun ρ => lintegral_const_mul' _ _ ENNReal.ofReal_ne_top
  simp only [h1, h2]
  --> ⊢ 2 * ∫⁻ (z : ℝ) (ρ : ℝ) in Ioi 0, H (z, ρ) = …
  rw [← setLIntegral_prod H mH.aemeasurable, ← Measure.volume_eq_prod, (cv2 quad_meas bij_quad (by fun_prop)
    (fun p => ((hasDerivAt_cosh p.1).mul_const (cos p.2)).prodMk ((hasDerivAt_sinh p.1).mul_const (sin p.2)))
    (fun p => ((hasDerivAt_cos p.2).const_mul (cosh p.1)).prodMk ((hasDerivAt_sin p.2).const_mul (sinh p.1)))
    (fun p => sinh p.1 ^ 2 + sin p.2 ^ 2) fun p _ => (abs_eq (by positivity)).2 (.inl (by
      --> p : ℝ × ℝ;  x✝ : p ∈ quad
      --> ⊢ sinh p.1 * cos p.2 * (sinh p.1 * cos p.2) - cosh p.1 * -sin p.2 * (cosh p.1 * sin p.2) = sinh p.1 ^ 2 + sin p.2 ^ 2
      linear_combination sinh p.1 ^ 2 * sin_sq_add_cos_sq p.2 + sin p.2 ^ 2 * cosh_sq p.1))).1]
  --> ⊢ 2 * ∫⁻ (p : ℝ × ℝ) in quad, ENNReal.ofReal (sinh p.1 ^ 2 + sin p.2 ^ 2) * H (cosh p.1 * cos p.2, sinh p.1 * sin p.2) = …
  congr 1; refine lintegral_congr fun p => ?_
  --> p : ℝ × ℝ
  --> ⊢ ENNReal.ofReal (sinh p.1 ^ 2 + sin p.2 ^ 2) * H (cosh p.1 * cos p.2, sinh p.1 * sin p.2) = ENNReal.ofReal (jac p) * ∫⁻ (φ : ℝ), F (prol (p, φ)) ∂circ
  rw [jac, ENNReal.ofReal_mul (by positivity), mul_assoc]; /-> ⊢ … = ENNReal.ofReal (sinh p.1 ^ 2 + sin p.2 ^ 2) * (ENNReal.ofReal (sinh p.1 * sin p.2) * ∫⁻ (φ : ℝ), F (prol (p, φ)) ∂circ) -/ rfl

/-- The integral of an even function, over half of the coordinates. -/
lemma int_prol {F : Space → ℝ} {v} (hF : Measurable F) (ev : ∀ x, F (-x) = F x) (h : HI volume F v) :
    HI ((volume.restrict quad).prod circ) (fun p => jac p.1 * F (prol p)) (v / 2) := by
  have key (F : Space → ℝ) (hF : Measurable F) (ev : ∀ x, F (-x) = F x) (h : Integrable F) (n : ∀ x, 0 ≤ F x) :
      HI ((volume.restrict quad).prod circ) (fun p => jac p.1 * F (prol p)) ((∫ x, F x) / 2) := by
    have l := lint_prol hF.ennreal_ofReal (by simp [ev])
    --> l : ∫⁻ (x : Space), ENNReal.ofReal (F x) = 2 * ∫⁻ (p : ℝ × ℝ) in quad, ENNReal.ofReal (jac p) * ∫⁻ (φ : ℝ), ENNReal.ofReal (F (prol (p, φ))) ∂circ
    simp only [← lintegral_const_mul' _ _ ENNReal.ofReal_ne_top, ← ENNReal.ofReal_mul' (n _)] at l
    --> l : … = 2 * ∫⁻ (p : ℝ × ℝ) in quad, ∫⁻ (a : ℝ), ENNReal.ofReal (jac p * F (prol (p, a))) ∂circ
    rw [← lintegral_prod (fun p : P3 => ENNReal.ofReal (jac p.1 * F (prol p))) (by fun_prop)] at l
    --> l : … = 2 * ∫⁻ (z : (ℝ × ℝ) × ℝ), ENNReal.ofReal (jac z.1 * F (prol z)) ∂(volume.restrict quad).prod circ
    have nn : 0 ≤ᵐ[(volume.restrict quad).prod circ] fun p => jac p.1 * F (prol p) :=
      (Measure.quasiMeasurePreserving_fst.ae (ae_restrict_mem quad_meas)).mono fun p hp => mul_nonneg (jac_pos hp).le (n _)
    have ms : Measurable fun p : P3 => jac p.1 * F (prol p) := by fun_prop
    refine ⟨⟨ms.aestronglyMeasurable, (hasFiniteIntegral_iff_ofReal nn).2 ?_⟩, ?_⟩
    --> ⊢ ∫⁻ (a : (ℝ × ℝ) × ℝ), ENNReal.ofReal (jac a.1 * F (prol a)) ∂(volume.restrict quad).prod circ < ⊤
    · exact ENNReal.lt_top_of_mul_ne_top_right (l ▸ h.lintegral_lt_top.ne) (by simp)
    --> ⊢ ∫ (x : (ℝ × ℝ) × ℝ), (fun p => jac p.1 * F (prol p)) x ∂(volume.restrict quad).prod circ = (∫ (x : Space), F x) / 2
    · rw [integral_eq_lintegral_of_nonneg_ae nn ms.aestronglyMeasurable, integral_eq_lintegral_of_nonneg_ae (ae_of_all _ n) h.1, l]; /-> ⊢ (∫⁻ (a : (ℝ × ℝ) × ℝ), ENNReal.ofReal (jac a.1 * F (prol a)) ∂(volume.restrict quad).prod circ).toReal = (2 * ∫⁻ (z : (ℝ × ℝ) × ℝ), ENNReal.ofReal (jac z.1 * F (prol z)) ∂(volume.restrict quad).prod circ).toReal / 2 -/ simp
  refine (((key (fun x => |F x|) hF.abs (by simp [ev]) h.1.abs fun x => abs_nonneg _).sub
    (key (fun x => |F x| - F x) (hF.abs.sub hF) (by simp [ev]) (h.1.abs.sub h.1) fun x => sub_nonneg.2 (le_abs_self _))).congr
    fun p => by ring).val ?_
  --> ⊢ (∫ (x : Space), |F x|) / 2 - (∫ (x : Space), |F x| - F x) / 2 = v / 2
  rw [integral_sub h.1.abs h.1, h.2]; /-> ⊢ (∫ (x : Space), |F x|) / 2 - ((∫ (a : Space), |F a|) - v) / 2 = v / 2 -/ ring

def ay (x : Space) : ℝ × ℝ := (xi x - 1, 1 - |eta x|)
def h2 (p : ℝ × ℝ) : ℝ := p.1 * (p.1 + 2) + p.2 * (2 - p.2)
@[fun_prop] lemma ay_meas : Measurable ay := by unfold ay xi eta; /-> ⊢ Measurable fun x => ((‖x + ee 2‖ + ‖x - ee 2‖) / 2 - 1, 1 - |(‖x + ee 2‖ - ‖x - ee 2‖) / 2|) -/ fun_prop
@[fun_prop] lemma h2_meas : Measurable h2 := by unfold h2; /-> ⊢ Measurable fun p => p.1 * (p.1 + 2) + p.2 * (2 - p.2) -/ fun_prop
lemma xi_neg (x) : xi (-x) = xi x := by simp only [xi, neg_r1, neg_r2]; ring
lemma eta_neg (x) : eta (-x) = -eta x := by simp only [eta, neg_r1, neg_r2]; ring
lemma map_ay : volume.map ay = (volume.restrict strip).withDensity fun p => .ofReal (4 * π * h2 p) := by
  refine Measure.ext_of_lintegral _ fun F hF => ?_
  --> F : ℝ × ℝ → ENNReal;  hF : Measurable F
  --> ⊢ ∫⁻ (a : ℝ × ℝ), F a ∂Measure.map ay volume = ∫⁻ (a : ℝ × ℝ), F a ∂…
  rw [lintegral_map hF ay_meas, lint_prol (by fun_prop) (by simp [ay, xi_neg, eta_neg]),
    lintegral_withDensity_eq_lintegral_mul _ (by fun_prop) hF, (cv2 quad_meas bij_strip (by fun_prop)
    (fun p => ((hasDerivAt_cosh p.1).sub_const 1).prodMk (hasDerivAt_const _ (1 - cos p.2)))
    (fun p => (hasDerivAt_const _ (cosh p.1 - 1)).prodMk ((hasDerivAt_cos p.2).const_sub 1))
    (fun p => sinh p.1 * sin p.2) fun p h => (abs_eq (mul_pos (quad_pos h).1 (quad_pos h).2.1).le).2 (.inl (by ring))).1,
    ← lintegral_const_mul' _ _ (by simp)]
  --> ⊢ ∫⁻ (a : ℝ × ℝ) in quad, 2 * (ENNReal.ofReal (jac a) * ∫⁻ (φ : ℝ), F (ay (prol (a, φ))) ∂circ) = ∫⁻ (p : ℝ × ℝ) in quad, ENNReal.ofReal (sinh p.1 * sin p.2) * ((fun p => ENNReal.ofReal (4 * π * h2 p)) * F) (cosh p.1 - 1, 1 - cos p.2)
  refine setLIntegral_congr_fun quad_meas fun p h => ?_
  --> p : ℝ × ℝ;  h : p ∈ quad  ⊢ 2 * (ENNReal.ofReal (jac p) * ∫⁻ (φ : ℝ), F (ay (prol (p, φ))) ∂circ) = …
  obtain ⟨a, b, c, d, _⟩ := quad_pos h
  --> a : 0 < sinh p.1;  b : 0 < sin p.2;  c : 1 < cosh p.1;  d : 0 < cos p.2;  right✝ : cos p.2 < 1
  simp only [ay, prol_xi, abs_of_pos d, lintegral_const, circ, Measure.restrict_apply_univ, volume_Ioc, Pi.mul_apply]
  --> ⊢ 2 * (ENNReal.ofReal (jac p) * (F (cosh p.1 - 1, 1 - cos p.2) * ENNReal.ofReal (π - -π))) = ENNReal.ofReal (sinh p.1 * sin p.2) * (ENNReal.ofReal (4 * π * h2 (cosh p.1 - 1, 1 - cos p.2)) * F (cosh p.1 - 1, 1 - cos p.2))
  rw [← mul_assoc (ENNReal.ofReal (sinh p.1 * sin p.2)), ← ENNReal.ofReal_mul (by positivity),
    show sinh p.1 * sin p.2 * (4 * π * h2 (cosh p.1 - 1, 1 - cos p.2)) = 2 * ((π - -π) * jac p) by rw [jac, h2, sinh_sq, sin_sq]; /-> ⊢ sinh p.1 * sin p.2 * (4 * π * ((cosh p.1 - 1, 1 - cos p.2).1 * ((cosh p.1 - 1, 1 - cos p.2).1 + 2) + (cosh p.1 - 1, 1 - cos p.2).2 * (2 - (cosh p.1 - 1, 1 - cos p.2).2))) = 2 * ((π - -π) * ((cosh p.1 ^ 2 - 1 + (1 - cos p.2 ^ 2)) * (sinh p.1 * sin p.2))) -/ ring,
    ENNReal.ofReal_mul (by positivity), ENNReal.ofReal_mul (by linarith [pi_pos]), ENNReal.ofReal_ofNat]
  --> ⊢ … = 2 * (ENNReal.ofReal (π - -π) * ENNReal.ofReal (jac p)) * F (cosh p.1 - 1, 1 - cos p.2)
  ring
lemma ae_ay {P : ℝ × ℝ → Prop} (h : ∀ᵐ p ∂volume.restrict strip, P p) : ∀ᵐ x, P (ay x) :=
  ae_of_ae_map ay_meas.aemeasurable (map_ay ▸ (withDensity_absolutelyContinuous _ _).ae_le h)
lemma h2_pos {p} (h : p ∈ strip) : 0 < h2 p := by obtain ⟨a : 0 < p.1, b, c⟩ := h; unfold h2; /-> a : 0 < p.1;  b : 0 < p.2;  c : p.2 < 1  ⊢ 0 < p.1 * (p.1 + 2) + p.2 * (2 - p.2) -/ nlinarith
lemma int_ay {F : ℝ × ℝ → ℝ} {v} (h : HI (volume.restrict strip) (fun p => h2 p * F p) v) :
    HI volume (fun x => F (ay x)) (4 * π * v) := by
  have h := (h.mul (4 * π)).congr_ae (g := fun p => (ENNReal.ofReal (4 * π * h2 p)).toReal • F p)
    (ae_restrict_of_forall_mem strip_meas fun p hp => by have := h2_pos hp; rw [ENNReal.toReal_ofReal (by positivity), smul_eq_mul]; /-> p : ℝ × ℝ;  hp : p ∈ strip;  this : 0 < h2 p  ⊢ 4 * π * (h2 p * F p) = 4 * π * h2 p * F p -/ ring)
  --> h : HI (volume.restrict strip) (fun p => (ENNReal.ofReal (4 * π * h2 p)).toReal • F p) (4 * π * v)
  have i : Integrable F (volume.map ay) := by
    rw [map_ay, integrable_withDensity_iff_integrable_smul' (by fun_prop) (by simp)]; /-> ⊢ Integrable (fun x => (ENNReal.ofReal (4 * π * h2 x)).toReal • F x) (volume.restrict strip) -/ exact h.1
  refine ⟨i.comp_measurable ay_meas, ?_⟩
  --> ⊢ ∫ (x : Space), (fun x => F (ay x)) x = 4 * π * v
  rw [← integral_map ay_meas.aemeasurable i.1, map_ay, integral_withDensity_eq_integral_toReal_smul (by fun_prop) (by simp)]; /-> ⊢ ∫ (x : ℝ × ℝ) in strip, (ENNReal.ofReal (4 * π * h2 x)).toReal • F x ∂volume = 4 * π * v -/ exact h.2

/-! ## Poincaré inequalities on a coordinate box -/
section
variable {E : Type*} [NormedAddCommGroup E] [NormedSpace ℝ E] [CompleteSpace E]
lemma cint {f : ℝ → E} {a b : ℝ} (h : Continuous f := by fun_prop) : IntervalIntegrable f volume a b := h.intervalIntegrable _ _
lemma param_deriv {F F' : ℝ → ℝ → E} (d : ∀ x t, HasDerivAt (F · t) (F' x t) x) (a b x : ℝ)
    (c : Continuous fun p : ℝ × ℝ => F p.1 p.2 := by fun_prop) (c' : Continuous fun p : ℝ × ℝ => F' p.1 p.2 := by fun_prop) :
    HasDerivAt (fun x => ∫ t in a..b, F x t) (∫ t in a..b, F' x t) x := by
  obtain ⟨C, hC⟩ := ((isCompact_closedBall x 1).prod (isCompact_uIcc (a := a) (b := b))).exists_bound_of_continuousOn c'.continuousOn
  --> C : ℝ;  hC : ∀ x_1 ∈ Metric.closedBall x 1 ×ˢ uIcc a b, ‖F' x_1.1 x_1.2‖ ≤ C
  exact (intervalIntegral.hasDerivAt_integral_of_dominated_loc_of_deriv_le (F' := F') (bound := fun _ => C) (Metric.closedBall_mem_nhds x one_pos)
    (.of_forall fun x => (c.comp (Continuous.prodMk_right x)).aestronglyMeasurable) (cint (c.comp (Continuous.prodMk_right x)))
    (c'.comp (Continuous.prodMk_right x)).aestronglyMeasurable (ae_of_all _ fun t ht y hy => hC (y, t) ⟨hy, uIoc_subset_uIcc ht⟩)
    intervalIntegrable_const (ae_of_all _ fun t _ y _ => d y t)).2
def D1 (f g : P3 → E) : Prop := ∀ a b c, HasDerivAt (fun a => f ((a, b), c)) (g ((a, b), c)) a
def D2 (f g : P3 → E) : Prop := ∀ a b c, HasDerivAt (fun b => f ((a, b), c)) (g ((a, b), c)) b
def D3 (f g : P3 → E) : Prop := ∀ a b c, HasDerivAt (fun c => f ((a, b), c)) (g ((a, b), c)) c
end

section
variable {f f' : ℝ → ℍ} {m k : ℝ → ℝ} {a b : ℝ}
lemma variance (cf : Continuous f) (cm : Continuous m) (c : ℍ) : ∫ x in a..b, m x * ‖f x - c‖ ^ 2 =
    (∫ x in a..b, m x * ‖f x‖ ^ 2) - 2 * ⟪∫ x in a..b, m x • f x, c⟫ + (∫ x in a..b, m x) * ‖c‖ ^ 2 := by
  have := (innerSL ℝ c).intervalIntegral_comp_comm (cint (f := fun x => m x • f x) (a := a) (b := b))
  --> this : ∫ (x : ℝ) in a..b, ((innerSL ℝ) c) (m x • f x) = ((innerSL ℝ) c) (∫ (x : ℝ) in a..b, m x • f x)
  simp only [innerSL_apply_apply] at this
  --> this : ∫ (x : ℝ) in a..b, ⟪c, m x • f x⟫ = ⟪c, ∫ (x : ℝ) in a..b, m x • f x⟫
  rw [real_inner_comm, ← this, ← intervalIntegral.integral_const_mul, ← intervalIntegral.integral_mul_const,
    ← intervalIntegral.integral_sub cint cint, ← intervalIntegral.integral_add cint cint]
  --> ⊢ … = ∫ (x : ℝ) in a..b, m x * ‖f x‖ ^ 2 - 2 * ⟪c, m x • f x⟫ + m x * ‖c‖ ^ 2
  congr 1; funext x; qsimp; /-> x : ℝ  ⊢ m x * (((f x).re - c.re) ^ 2 + ((f x).imI - c.imI) ^ 2 + ((f x).imJ - c.imJ) ^ 2 + ((f x).imK - c.imK) ^ 2) = m x * ((f x).re ^ 2 + (f x).imI ^ 2 + (f x).imJ ^ 2 + (f x).imK ^ 2) - 2 * (c.re * (m x * (f x).re) + c.imI * (m x * (f x).imI) + c.imJ * (m x * (f x).imJ) + c.imK * (m x * (f x).imK)) + m x * (c.re ^ 2 + c.imI ^ 2 + c.imJ ^ 2 + c.imK ^ 2) -/ ring
lemma jensen (cf : Continuous f) (cm : Continuous m) (l : a ≤ b) (hm : ∀ x ∈ Icc a b, 0 ≤ m x) (p : 0 < ∫ x in a..b, m x) :
    (∫ x in a..b, m x)⁻¹ * ‖∫ x in a..b, m x • f x‖ ^ 2 ≤ ∫ x in a..b, m x * ‖f x‖ ^ 2 := by
  have := (intervalIntegral.integral_nonneg l fun x h => mul_nonneg (hm x h) (sq_nonneg _)).trans_eq
    (variance cf cm ((∫ x in a..b, m x)⁻¹ • ∫ x in a..b, m x • f x))
  --> this : 0 ≤ (∫ (x : ℝ) in a..b, m x * ‖f x‖ ^ 2) - 2 * ⟪∫ (x : ℝ) in a..b, m x • f x, (∫ (x : ℝ) in a..b, m x)⁻¹ • ∫ (x : ℝ) in a..b, m x • f x⟫ + (∫ (x : ℝ) in a..b, m x) * ‖(∫ (x : ℝ) in a..b, m x)⁻¹ • ∫ (x : ℝ) in a..b, m x • f x‖ ^ 2
  refine sub_nonneg.1 (this.trans_eq ?_)
  --> ⊢ (∫ (x : ℝ) in a..b, m x * ‖f x‖ ^ 2) - 2 * ⟪∫ (x : ℝ) in a..b, m x • f x, (∫ (x : ℝ) in a..b, m x)⁻¹ • ∫ (x : ℝ) in a..b, m x • f x⟫ + (∫ (x : ℝ) in a..b, m x) * ‖(∫ (x : ℝ) in a..b, m x)⁻¹ • ∫ (x : ℝ) in a..b, m x • f x‖ ^ 2 = (∫ (x : ℝ) in a..b, m x * ‖f x‖ ^ 2) - …
  qsimp; field_simp; ring
lemma mean_best (cf : Continuous f) (cm : Continuous m) (p : 0 < ∫ x in a..b, m x) (c : ℍ) : ∫ x in a..b, m x * ‖f x‖ ^ 2 ≤
    (∫ x in a..b, m x * ‖f x - c‖ ^ 2) + (∫ x in a..b, m x)⁻¹ * ‖∫ x in a..b, m x • f x‖ ^ 2 := by
  rw [variance cf cm]; /-> ⊢ ∫ (x : ℝ) in a..b, m x * ‖f x‖ ^ 2 ≤ (∫ (x : ℝ) in a..b, m x * ‖f x‖ ^ 2) - 2 * ⟪∫ (x : ℝ) in a..b, m x • f x, c⟫ + (∫ (x : ℝ) in a..b, m x) * ‖c‖ ^ 2 + … -/ linarith [young (∫ x in a..b, m x • f x) c p]

/-- A weighted Hardy inequality about the point `z`. -/
structure Hardy (m k : ℝ → ℝ) (b z : ℝ) : Prop where
  cm : Continuous m
  ck : Continuous k
  le : 0 ≤ b
  nn : ∀ x ∈ Icc 0 b, 0 ≤ m x ∧ 0 ≤ k x
  pos : 0 < ∫ x in 0..b, m x
  ineq : ∀ f f' : ℝ → ℍ, (∀ x, HasDerivAt f (f' x) x) → Continuous f' → ∫ x in 0..b, m x * ‖f x - f z‖ ^ 2 ≤ ∫ x in 0..b, k x * ‖f' x‖ ^ 2
lemma hardy {K h h' : ℝ → ℝ} {z} (cm : Continuous m) (ck : Continuous k) (z0 : 0 < z) (zb : z ≤ b)
    (dh : ∀ x, HasDerivAt h (h' x) x) (dK : ∀ x, HasDerivAt K (-(m x * h x)) x) (hz : h z = 0) (K0 : K 0 = 0)
    (nn : ∀ x ∈ Icc 0 b, 0 ≤ m x ∧ 0 ≤ k x) (pos : ∀ x ∈ Ioc 0 b, 0 < m x ∧ 0 < h' x ∧ K x = k x * h' x) : Hardy m k b z := by
  have b0 := z0.trans_le zb
  --> b0 : 0 < b
  refine ⟨cm, ck, b0.le, nn, intervalIntegral.intervalIntegral_pos_of_pos_on cint (fun x hx => (pos x ⟨hx.1, hx.2.le⟩).1) b0, fun f f' df cf' => ?_⟩
  --> f f' : ℝ → ℍ;  df : ∀ (x : ℝ), HasDerivAt f (f' x) x;  cf' : Continuous f'
  --> ⊢ ∫ (x : ℝ) in 0..b, m x * ‖f x - f z‖ ^ 2 ≤ ∫ (x : ℝ) in 0..b, k x * ‖f' x‖ ^ 2
  have cf : Continuous f := continuous_iff_continuousAt.2 fun x => (df x).continuousAt
  have ch : Continuous h := continuous_iff_continuousAt.2 fun x => (dh x).continuousAt
  have cK : Continuous K := continuous_iff_continuousAt.2 fun x => (dK x).continuousAt
  have mono : StrictMonoOn h (Icc 0 b) := strictMonoOn_of_deriv_pos (convex_Icc _ _) ch.continuousOn fun x hx => by
    --> x : ℝ;  hx : x ∈ interior (Icc 0 b)  ⊢ 0 < deriv h x
    rw [interior_Icc] at hx; rw [(dh x).deriv]; /-> hx : x ∈ Ioo 0 b  ⊢ 0 < h' x -/ exact (pos x ⟨hx.1, hx.2.le⟩).2.1
  let Φ (x) := K x * ‖f x - f z‖ ^ 2 / h x
  have cΦ (x) (hx : x ∈ Icc 0 b) : ContinuousAt Φ x := by
    by_cases e : x = z
    --> e : x = z
    · have : Φ = fun x => K x * ‖dslope f z x‖ ^ 2 * (x - z) / dslope h z x := by
        funext x
        --> hx : x✝ ∈ Icc 0 b;  e : x✝ = z  ⊢ Φ x = K x * ‖dslope f z x‖ ^ 2 * (x - z) / dslope h z x
        have a := sub_smul_dslope h z x
        --> a : (x - z) • dslope h z x = h x - h z
        rw [hz, sub_zero, smul_eq_mul] at a
        --> a : (x - z) * dslope h z x = h x
        simp only [Φ]; rw [← sub_smul_dslope f z x, ← a, norm_smul, mul_pow, norm_eq_abs, sq_abs]
        --> ⊢ K x * ((x - z) ^ 2 * ‖dslope f z x‖ ^ 2) / ((x - z) * dslope h z x) = …
        by_cases e : x - z = 0
        --> e : x - z = 0
        · simp [e]
        --> e : ¬x - z = 0
        · field_simp
      rw [this, e]
      --> ⊢ ContinuousAt (fun x => K x * ‖dslope f z x‖ ^ 2 * (x - z) / dslope h z x) z
      have a := continuousAt_dslope_same.2 (df z).differentiableAt
      --> a : ContinuousAt (dslope f z) z
      exact ContinuousAt.div (by fun_prop) (continuousAt_dslope_same.2 (dh z).differentiableAt)
        (by rw [dslope_same, (dh z).deriv]; /-> ⊢ h' z ≠ 0 -/ exact (pos z ⟨z0, zb⟩).2.1.ne')
    --> e : ¬x = z
    · exact ContinuousAt.div (by fun_prop) ch.continuousAt (hz ▸ mono.injOn.ne hx ⟨z0.le, zb⟩ e)
  have key (u v) (u0 : 0 ≤ u) (uv : u ≤ v) (vb : v ≤ b) (ne : z ∉ Ioo u v) :
      Φ v - Φ u ≤ ∫ x in u..v, (k x * ‖f' x‖ ^ 2 - m x * ‖f x - f z‖ ^ 2) := by
    have I {x} (hx : x ∈ Ioo u v) : x ∈ Ioc 0 b := ⟨u0.trans_lt hx.1, hx.2.le.trans vb⟩
    have n {x} (hx : x ∈ Ioo u v) : h x ≠ 0 := hz ▸ mono.injOn.ne (Ioc_subset_Icc_self (I hx)) ⟨z0.le, zb⟩ fun e => ne (e ▸ hx)
    refine intervalIntegral.sub_le_integral_of_hasDeriv_right_of_le uv (fun x hx => (cΦ x (Icc_subset_Icc u0 vb hx)).continuousWithinAt)
      (fun x hx => (((dK x).fun_mul ((df x).sub_const (f z)).norm_sq).fun_div (dh x) (n hx)).hasDerivWithinAt)
      (Continuous.integrableOn_Icc (by fun_prop)) fun x hx => sub_nonneg.1 ?_
    --> x : ℝ;  hx : x ∈ Ioo u v
    --> ⊢ 0 ≤ … - ((-(m x * h x) * ‖f x - f z‖ ^ 2 + K x * (2 * ⟪f x - f z, f' x⟫)) * h x - K x * ‖f x - f z‖ ^ 2 * h' x) / h x ^ 2
    refine (mul_nonneg (nn x (Ioc_subset_Icc_self (I hx))).2 (sq_nonneg ‖f' x - (h' x / h x) • (f x - f z)‖)).trans_eq ?_
    --> ⊢ k x * ‖f' x - (h' x / h x) • (f x - f z)‖ ^ 2 = …
    have := n hx
    --> this : h x ≠ 0
    rw [(pos x (I hx)).2.2]; generalize f x - f z = g; qsimp; field_simp; /-> g : ℍ  ⊢ (long) -/ ring
  have := add_le_add (key 0 z le_rfl z0.le zb (by simp)) (key z b z0.le zb le_rfl (by simp))
  --> this : Φ z - Φ 0 + (Φ b - Φ z) ≤ (∫ (x : ℝ) in 0..z, k x * ‖f' x‖ ^ 2 - m x * ‖f x - f z‖ ^ 2) + ∫ (x : ℝ) in z..b, k x * ‖f' x‖ ^ 2 - m x * ‖f x - f z‖ ^ 2
  rw [intervalIntegral.integral_add_adjacent_intervals cint cint, intervalIntegral.integral_sub cint cint] at this
  --> this : Φ z - Φ 0 + (Φ b - Φ z) ≤ (∫ (x : ℝ) in 0..b, k x * ‖f' x‖ ^ 2) - ∫ (x : ℝ) in 0..b, m x * ‖f x - f z‖ ^ 2
  have p := pos b ⟨b0, le_rfl⟩
  --> p : 0 < m b ∧ 0 < h' b ∧ K b = k b * h' b
  have : 0 ≤ Φ b := div_nonneg (mul_nonneg (p.2.2 ▸ mul_nonneg (nn b ⟨b0.le, le_rfl⟩).2 p.2.1.le) (sq_nonneg _))
    (hz ▸ mono.monotoneOn ⟨z0.le, zb⟩ ⟨b0.le, le_rfl⟩ zb)
  have : Φ 0 = 0 := by simp [Φ, K0]
  linarith

lemma wirtingerC {f f' : ℝ → ℂ} (d : ∀ x, HasDerivAt f (f' x) x) (c' : Continuous f') (p : f π = f (-π)) :
    ∫ x in -π..π, ‖f x‖ ^ 2 ≤ (∫ x in -π..π, ‖f' x‖ ^ 2) + (2 * π)⁻¹ * ‖∫ x in -π..π, f x‖ ^ 2 := by
  have l : -π < π := by linarith [pi_pos]
  have S {f : ℝ → ℂ} (c : Continuous f) := hasSum_sq_fourierCoeffOn l
    ((memLp_two_iff_integrable_sq_norm c.aestronglyMeasurable).2 (Continuous.integrableOn_Ioc (by fun_prop)))
  --> S : ∀ {f : ℝ → ℂ}, Continuous f → HasSum (fun i => ‖fourierCoeffOn l f i‖ ^ 2) ((π - -π)⁻¹ • ∫ (x : ℝ) in -π..π, ‖f x‖ ^ 2)
  have := hasSum_le (fun n => ?_) (S (continuous_iff_continuousAt.2 fun x => (d x).continuousAt))
    ((S c').add (hasSum_ite_eq (0 : ℤ) (‖fourierCoeffOn l f 0‖ ^ 2)))
  --> this : (π - -π)⁻¹ • ∫ (x : ℝ) in -π..π, ‖f x‖ ^ 2 ≤ ((π - -π)⁻¹ • ∫ (x : ℝ) in -π..π, ‖f' x‖ ^ 2) + ‖fourierCoeffOn l f 0‖ ^ 2
  · rw [fourierCoeffOn_eq_integral] at this
    --> this : … ≤ … + ‖(1 / (π - -π)) • ∫ (x : ℝ) in -π..π, (fourier (-0)) ↑x • f x‖ ^ 2
    simp only [neg_zero, fourier_zero, one_smul, sub_neg_eq_add, ← two_mul, norm_smul, mul_pow, norm_eq_abs, sq_abs, one_div] at this
    --> this : (2 * π)⁻¹ • ∫ (x : ℝ) in -π..π, ‖f x‖ ^ 2 ≤ ((2 * π)⁻¹ • ∫ (x : ℝ) in -π..π, ‖f' x‖ ^ 2) + (2 * π)⁻¹ ^ 2 * ‖∫ (x : ℝ) in -π..π, f x‖ ^ 2
    refine le_of_mul_le_mul_left (this.trans_eq ?_) (by positivity : 0 < (2 * π)⁻¹)
    --> ⊢ ((2 * π)⁻¹ • ∫ (x : ℝ) in -π..π, ‖f' x‖ ^ 2) + (2 * π)⁻¹ ^ 2 * ‖∫ (x : ℝ) in -π..π, f x‖ ^ 2 = (2 * π)⁻¹ * ((∫ (x : ℝ) in -π..π, ‖f' x‖ ^ 2) + …)
    rw [smul_eq_mul]; /-> ⊢ ((2 * π)⁻¹ * ∫ (x : ℝ) in -π..π, ‖f' x‖ ^ 2) + … = … -/ ring
  --> n : ℤ
  --> ⊢ ‖fourierCoeffOn l f n‖ ^ 2 ≤ ‖fourierCoeffOn l f' n‖ ^ 2 + if n = 0 then ‖fourierCoeffOn l f 0‖ ^ 2 else 0
  · by_cases h : n = 0
    --> h : n = 0
    · simp [h]
    --> h : ¬n = 0
    have : ‖fourierCoeffOn l f n‖ = ‖fourierCoeffOn l f' n‖ / |(n : ℝ)| := by
      rw [fourierCoeffOn_of_hasDerivAt l h (fun x _ => d x) cint, p]
      --> ⊢ ‖1 / (-2 * ↑π * Complex.I * ↑n) * ((fourier (-n)) ↑(-π) * (f (-π) - f (-π)) - (↑π - ↑(-π)) * fourierCoeffOn l f' n)‖ = ‖fourierCoeffOn l f' n‖ / |↑n|
      simp [← two_mul]; /-> ⊢ |↑n|⁻¹ * (|π|⁻¹ * 2⁻¹) * (2 * |π| * ‖fourierCoeffOn l f' n‖) = ‖fourierCoeffOn l f' n‖ / |↑n| -/ field_simp
    rw [if_neg h, add_zero, this]; gcongr
    --> ⊢ ‖fourierCoeffOn l f' n‖ / |↑n| ≤ ‖fourierCoeffOn l f' n‖
    exact div_le_self (norm_nonneg _) (by exact_mod_cast Int.one_le_abs h)
lemma wirtinger (d : ∀ x, HasDerivAt f (f' x) x) (c' : Continuous f') (p : f π = f (-π)) :
    ∫ x in -π..π, ‖f x‖ ^ 2 ≤ (∫ x in -π..π, ‖f' x‖ ^ 2) + (2 * π)⁻¹ * ‖∫ x in -π..π, f x‖ ^ 2 := by
  have c : Continuous f := continuous_iff_continuousAt.2 fun x => (d x).continuousAt
  obtain ⟨L, hL⟩ : ∃ L : Fin 2 → ℍ →L[ℝ] ℂ, ∀ q : ℍ, ‖q‖ ^ 2 = ‖L 0 q‖ ^ 2 + ‖L 1 q‖ ^ 2 :=
    ⟨fun i => (ContinuousLinearMap.proj i).comp spin.symm.toContinuousLinearMap, fun q => by
      --> q : ℍ
      --> ⊢ ‖q‖ ^ 2 = ‖((fun i => ContinuousLinearMap.proj i ∘SL ↑spin.symm) 0) q‖ ^ 2 + ‖((fun i => ContinuousLinearMap.proj i ∘SL ↑spin.symm) 1) q‖ ^ 2
      simpa [density, scaled] using (scaled_density (φ := fun _ => spin.symm q) (d := 0) 0).symm⟩
  have w (i) := wirtingerC (f := fun x => L i (f x)) (fun x => (L i).hasFDerivAt.comp_hasDerivAt x (d x)) (by fun_prop) (by simp only [p])
  --> w : ∀ (i : Fin 2), ∫ (x : ℝ) in -π..π, ‖(L i) (f x)‖ ^ 2 ≤ (∫ (x : ℝ) in -π..π, ‖(L i) (f' x)‖ ^ 2) + (2 * π)⁻¹ * ‖∫ (x : ℝ) in -π..π, (L i) (f x)‖ ^ 2
  simp only [ContinuousLinearMap.intervalIntegral_comp_comm _ (cint c)] at w
  --> w : ∀ (i : Fin 2), … ≤ … + (2 * π)⁻¹ * ‖(L i) (∫ (x : ℝ) in -π..π, f x)‖ ^ 2
  simp only [hL]
  --> ⊢ ∫ (x : ℝ) in -π..π, ‖(L 0) (f x)‖ ^ 2 + ‖(L 1) (f x)‖ ^ 2 ≤ (∫ (x : ℝ) in -π..π, ‖(L 0) (f' x)‖ ^ 2 + ‖(L 1) (f' x)‖ ^ 2) + (2 * π)⁻¹ * (‖(L 0) (∫ (x : ℝ) in -π..π, f x)‖ ^ 2 + ‖(L 1) (∫ (x : ℝ) in -π..π, f x)‖ ^ 2)
  rw [intervalIntegral.integral_add cint cint, intervalIntegral.integral_add cint cint]
  --> ⊢ (∫ (x : ℝ) in -π..π, ‖(L 0) (f x)‖ ^ 2) + ∫ (x : ℝ) in -π..π, ‖(L 1) (f x)‖ ^ 2 ≤ ((∫ (x : ℝ) in -π..π, ‖(L 0) (f' x)‖ ^ 2) + ∫ (x : ℝ) in -π..π, ‖(L 1) (f' x)‖ ^ 2) + …
  linarith [w 0, w 1]
end

def I3 (M : ℝ) (f : P3 → ℝ) : ℝ := ∫ b in 0..π / 2, ∫ a in 0..M, ∫ c in -π..π, f ((a, b), c)
def boxM (M : ℝ) : Measure P3 := volume.restrict ((Ioc 0 M ×ˢ Ioo 0 (π / 2)) ×ˢ Ioc (-π) π)
section
variable {M : ℝ} {f g : P3 → ℝ}
lemma hI3 (hM : 0 ≤ M) (c : Continuous f) : HI (boxM M) f (I3 M f) := by
  have sub : Ioc 0 M ×ˢ Ioo 0 (π / 2) ⊆ Icc 0 M ×ˢ Icc 0 (π / 2) := prod_mono Ioc_subset_Icc_self Ioo_subset_Icc_self
  have i : Integrable f (boxM M) := (c.continuousOn.integrableOn_compact ((isCompact_Icc.prod isCompact_Icc).prod isCompact_Icc)).mono_set
    (prod_mono sub Ioc_subset_Icc_self)
  have j : IntegrableOn (fun p : ℝ × ℝ => ∫ c in -π..π, f (p, c)) _ :=
    ((Continuous.continuousOn (by fun_prop)).integrableOn_compact (isCompact_Icc.prod isCompact_Icc)).mono_set sub
  --> j : IntegrableOn (fun p => ∫ (c : ℝ) in -π..π, f (p, c)) (Ioc 0 M ×ˢ Ioo 0 (π / 2)) volume
  refine ⟨i, (setIntegral_prod f i).trans ?_⟩
  --> ⊢ ∫ (x : ℝ × ℝ) in Ioc 0 M ×ˢ Ioo 0 (π / 2), ∫ (y : ℝ) in Ioc (-π) π, f (x, y) = I3 M f
  simp only [I3, ← intervalIntegral.integral_of_le (neg_le_self pi_pos.le), intervalIntegral.integral_of_le hM,
    intervalIntegral.integral_of_le pi_div_two_pos.le]
  --> ⊢ ∫ (x : ℝ × ℝ) in Ioc 0 M ×ˢ Ioo 0 (π / 2), ∫ (y : ℝ) in -π..π, f (x, y) = ∫ (b : ℝ) in Ioc 0 (π / 2), ∫ (a : ℝ) in Ioc 0 M, ∫ (c : ℝ) in -π..π, f ((a, b), c) ∂volume ∂volume
  rw [IntegrableOn] at j
  --> j : Integrable (fun p => ∫ (c : ℝ) in -π..π, f (p, c)) (volume.restrict (Ioc 0 M ×ˢ Ioo 0 (π / 2)))
  rw [Measure.volume_eq_prod, ← Measure.prod_restrict, restrict_Ioo_eq_restrict_Ioc] at j ⊢
  --> j : Integrable … ((volume.restrict (Ioc 0 M)).prod (volume.restrict (Ioc 0 (π / 2))))
  --> ⊢ ∫ (x : ℝ × ℝ), ∫ (y : ℝ) in -π..π, f (x, y) ∂(volume.restrict (Ioc 0 M)).prod (volume.restrict (Ioc 0 (π / 2))) = …
  exact integral_prod_symm _ j
lemma flux3 (hM : 0 ≤ M) (d : D3 f g) (cg : Continuous g) (h : ∀ p, f (p, π) = f (p, -π)) : HI (boxM M) g 0 := by
  refine (hI3 hM cg).val ?_
  --> ⊢ I3 M g = 0
  have this (a b : ℝ) := intervalIntegral.integral_eq_sub_of_hasDerivAt (a := -π) (b := π) (fun c _ => d a b c) cint
  --> this : ∀ (a b : ℝ), ∫ (y : ℝ) in -π..π, g ((a, b), y) = f ((a, b), π) - f ((a, b), -π)
  simp [I3, this, h]
lemma flux1 (hM : 0 ≤ M) (d : D1 f g) (cf : Continuous f) (cg : Continuous g) (h : ∀ b c, f ((M, b), c) = f ((0, b), c)) : HI (boxM M) g 0 := by
  refine (hI3 hM cg).val ?_
  --> ⊢ I3 M g = 0
  have this (b : ℝ) := intervalIntegral.integral_eq_sub_of_hasDerivAt (a := 0) (b := M) (fun a _ => param_deriv (fun a c => d a b c) (-π) π a) cint
  --> this : ∀ (b : ℝ), ∫ (y : ℝ) in 0..M, ∫ (t : ℝ) in -π..π, g ((y, b), t) = (∫ (t : ℝ) in -π..π, f ((M, b), t)) - ∫ (t : ℝ) in -π..π, f ((0, b), t)
  simp [I3, this, h]
lemma anti_int {E : Type*} [NormedAddCommGroup E] [NormedSpace ℝ E] [CompleteSpace E] {f : ℝ → E} (c : Continuous f)
    (h : ∀ x, f (x + π) = -f x) : ∫ x in -π..π, f x = 0 := by
  have := intervalIntegral.integral_comp_add_right (a := -π) (b := 0) f π
  --> this : ∫ (x : ℝ) in -π..0, f (x + π) = ∫ (x : ℝ) in -π + π..0 + π, f x
  simp only [h, intervalIntegral.integral_neg, neg_add_cancel, zero_add] at this
  --> this : -∫ (x : ℝ) in -π..0, f x = ∫ (x : ℝ) in 0..π, f x
  rw [← intervalIntegral.integral_add_adjacent_intervals (b := 0) cint cint, ← this, add_neg_cancel]
lemma flux2 (hM : 0 ≤ M) (d : D2 f g) (cf : Continuous f) (cg : Continuous g) (h0 : ∀ a c, f ((a, 0), c) = 0)
    (h : ∀ a c, f ((a, π / 2), c + π) = -f ((a, π / 2), c)) : HI (boxM M) g 0 := by
  refine (hI3 hM cg).val ?_
  --> ⊢ I3 M g = 0
  have this (a : ℝ) := anti_int (f := fun c => f ((a, π / 2), c)) (by fun_prop) (h a)
  --> this : ∀ (a : ℝ), ∫ (x : ℝ) in -π..π, f ((a, π / 2), x) = 0
  rw [I3, intervalIntegral.integral_eq_sub_of_hasDerivAt
    (fun b _ => param_deriv (fun b a => param_deriv (fun b c => d a b c) (-π) π b) 0 M b) cint]
  --> ⊢ (∫ (t : ℝ) in 0..M, ∫ (t_1 : ℝ) in -π..π, f ((t, π / 2), t_1)) - ∫ (t : ℝ) in 0..M, ∫ (t_1 : ℝ) in -π..π, f ((t, 0), t_1) = 0
  simp [this, h0]

/-- The average over two of the three coordinates. -/
def avg (M : ℝ) (m : ℝ → ℝ) (v : P3 → ℍ) (b : ℝ) : ℍ := ∫ a in 0..M, m a • ∫ c in -π..π, v ((a, b), c)
lemma poincare {m1 k1 m2 k2 : ℝ → ℝ} {z1 z2} {v v1 v2 v3 : P3 → ℍ} (H1 : Hardy m1 k1 M z1) (H2 : Hardy m2 k2 (π / 2) z2)
    (c0 : Continuous v) (c1 : Continuous v1) (c2 : Continuous v2) (c3 : Continuous v3) (d1 : D1 v v1) (d2 : D2 v v2) (d3 : D3 v v3)
    (per : ∀ p, v (p, π) = v (p, -π)) (h : avg M m1 v z2 = 0) :
    0 ≤ I3 M fun p => k1 p.1.1 * m2 p.1.2 * ‖v1 p‖ ^ 2 + m1 p.1.1 * k2 p.1.2 * ‖v2 p‖ ^ 2 + m1 p.1.1 * m2 p.1.2 * (‖v3 p‖ ^ 2 - ‖v p‖ ^ 2) := by
  obtain ⟨cm1, ck1, l1, n1, p1, i1⟩ := H1
  --> cm1 : Continuous m1;  ck1 : Continuous k1;  l1 : 0 ≤ M;  n1 : ∀ x ∈ Icc 0 M, 0 ≤ m1 x ∧ 0 ≤ k1 x
  --> p1 : 0 < ∫ (x : ℝ) in 0..M, m1 x
  --> i1 : ∀ (f f' : ℝ → ℍ), (∀ (x : ℝ), HasDerivAt f (f' x) x) → Continuous f' → ∫ (x : ℝ) in 0..M, m1 x * ‖f x - f z1‖ ^ 2 ≤ ∫ (x : ℝ) in 0..M, k1 x * ‖f' x‖ ^ 2
  obtain ⟨cm2, ck2, l2, n2, p2, i2⟩ := H2
  --> cm2 : Continuous m2;  ck2 : Continuous k2;  l2 : 0 ≤ π / 2
  --> n2 : ∀ x ∈ Icc 0 (π / 2), 0 ≤ m2 x ∧ 0 ≤ k2 x;  p2 : 0 < ∫ (x : ℝ) in 0..π / 2, m2 x
  --> i2 : ∀ (f f' : ℝ → ℍ), (∀ (x : ℝ), HasDerivAt f (f' x) x) → Continuous f' → ∫ (x : ℝ) in 0..π / 2, m2 x * ‖f x - f z2‖ ^ 2 ≤ ∫ (x : ℝ) in 0..π / 2, k2 x * ‖f' x‖ ^ 2
  let A (v : P3 → ℍ) (a b : ℝ) := ∫ c in -π..π, v ((a, b), c)
  have s3 := i2 (avg M m1 v) (avg M m1 v2) (fun b => param_deriv
    (fun b a => (param_deriv (fun b c => d2 a b c) (-π) π b).fun_const_smul (m1 a)) 0 M b) (by unfold avg; /-> ⊢ Continuous fun b => ∫ (a : ℝ) in 0..M, m1 a • ∫ (c : ℝ) in -π..π, v2 ((a, b), c) -/ fun_prop)
  --> s3 : ∫ (x : ℝ) in 0..π / 2, m2 x * ‖avg M m1 v x - avg M m1 v z2‖ ^ 2 ≤ ∫ (x : ℝ) in 0..π / 2, k2 x * ‖avg M m1 v2 x‖ ^ 2
  simp only [h, sub_zero] at s3
  --> s3 : ∫ (x : ℝ) in 0..π / 2, m2 x * ‖avg M m1 v x‖ ^ 2 ≤ ∫ (x : ℝ) in 0..π / 2, k2 x * ‖avg M m1 v2 x‖ ^ 2
  rw [← sub_nonneg, ← intervalIntegral.integral_sub (cint (by unfold avg; fun_prop)) (cint (by unfold avg; fun_prop))] at s3
  --> s3 : 0 ≤ ∫ (x : ℝ) in 0..π / 2, k2 x * ‖avg M m1 v2 x‖ ^ 2 - m2 x * ‖avg M m1 v x‖ ^ 2
  refine (mul_nonneg (by positivity : 0 ≤ (2 * π)⁻¹) (mul_nonneg (inv_pos.2 p1).le s3)).trans ?_
  --> ⊢ (2 * π)⁻¹ * ((∫ (x : ℝ) in 0..M, m1 x)⁻¹ * ∫ (x : ℝ) in 0..π / 2, k2 x * ‖avg M m1 v2 x‖ ^ 2 - m2 x * ‖avg M m1 v x‖ ^ 2) ≤ …
  rw [← intervalIntegral.integral_const_mul, ← intervalIntegral.integral_const_mul]
  --> ⊢ ∫ (x : ℝ) in 0..π / 2, (2 * π)⁻¹ * ((∫ (x : ℝ) in 0..M, m1 x)⁻¹ * (k2 x * ‖avg M m1 v2 x‖ ^ 2 - m2 x * ‖avg M m1 v x‖ ^ 2)) ≤ …
  refine intervalIntegral.integral_mono_on l2 (cint (by unfold avg; fun_prop)) cint fun b hb => ?_
  --> b : ℝ;  hb : b ∈ Icc 0 (π / 2)
  --> ⊢ (2 * π)⁻¹ * ((∫ (x : ℝ) in 0..M, m1 x)⁻¹ * (k2 b * ‖avg M m1 v2 b‖ ^ 2 - m2 b * ‖avg M m1 v b‖ ^ 2)) ≤ ∫ (a : ℝ) in 0..M, ∫ (c : ℝ) in -π..π, (fun p => …) ((a, b), c)
  obtain ⟨b1, b2⟩ := n2 b hb
  --> b1 : 0 ≤ m2 b;  b2 : 0 ≤ k2 b
  trans (2 * π)⁻¹ * ∫ a in 0..M, (m2 b * (k1 a * ‖A v1 a b‖ ^ 2) + k2 b * (m1 a * ‖A v2 a b‖ ^ 2) - m2 b * (m1 a * ‖A v a b‖ ^ 2))
  --> ⊢ … ≤ (2 * π)⁻¹ * ∫ (a : ℝ) in 0..M, m2 b * (k1 a * ‖A v1 a b‖ ^ 2) + k2 b * (m1 a * ‖A v2 a b‖ ^ 2) - m2 b * (m1 a * ‖A v a b‖ ^ 2)
  · refine mul_le_mul_of_nonneg_left ?_ (by positivity)
    --> ⊢ (∫ (x : ℝ) in 0..M, m1 x)⁻¹ * … ≤ …
    rw [intervalIntegral.integral_sub cint cint, intervalIntegral.integral_add cint cint]
    --> ⊢ … ≤ ((∫ (x : ℝ) in 0..M, m2 b * (k1 x * ‖A v1 x b‖ ^ 2)) + ∫ (x : ℝ) in 0..M, k2 b * (m1 x * ‖A v2 x b‖ ^ 2)) - ∫ (x : ℝ) in 0..M, m2 b * (m1 x * ‖A v x b‖ ^ 2)
    simp only [intervalIntegral.integral_const_mul]
    --> ⊢ … ≤ ((m2 b * ∫ (x : ℝ) in 0..M, k1 x * ‖A v1 x b‖ ^ 2) + k2 b * ∫ (x : ℝ) in 0..M, m1 x * ‖A v2 x b‖ ^ 2) - m2 b * ∫ (x : ℝ) in 0..M, m1 x * ‖A v x b‖ ^ 2
    have x := i1 (A v · b) (A v1 · b) (fun a => param_deriv (fun a c => d1 a b c) (-π) π a) (by fun_prop)
    --> x : ∫ (x : ℝ) in 0..M, m1 x * ‖A v x b - A v z1 b‖ ^ 2 ≤ ∫ (x : ℝ) in 0..M, k1 x * ‖A v1 x b‖ ^ 2
    have y := mean_best (f := (A v · b)) (by fun_prop) cm1 p1 (A v z1 b)
    --> y : ∫ (x : ℝ) in 0..M, m1 x * ‖A v x b‖ ^ 2 ≤ (∫ (x : ℝ) in 0..M, m1 x * ‖A v x b - A v z1 b‖ ^ 2) + (∫ (x : ℝ) in 0..M, m1 x)⁻¹ * ‖∫ (x : ℝ) in 0..M, m1 x • A v x b‖ ^ 2
    have z := jensen (f := (A v2 · b)) (by fun_prop) cm1 l1 (fun x h => (n1 x h).1) p1
    --> z : (∫ (x : ℝ) in 0..M, m1 x)⁻¹ * ‖∫ (x : ℝ) in 0..M, m1 x • A v2 x b‖ ^ 2 ≤ ∫ (x : ℝ) in 0..M, m1 x * ‖A v2 x b‖ ^ 2
    simp only [avg, A] at x y z ⊢
    --> x : ∫ (x : ℝ) in 0..M, m1 x * ‖(∫ (c : ℝ) in -π..π, v ((x, b), c)) - ∫ (c : ℝ) in -π..π, v ((z1, b), c)‖ ^ 2 ≤ ∫ (x : ℝ) in 0..M, k1 x * ‖∫ (c : ℝ) in -π..π, v1 ((x, b), c)‖ ^ 2
    --> y : ∫ (x : ℝ) in 0..M, m1 x * ‖∫ (c : ℝ) in -π..π, v ((x, b), c)‖ ^ 2 ≤ (∫ (x : ℝ) in 0..M, m1 x * ‖(∫ (c : ℝ) in -π..π, v ((x, b), c)) - ∫ (c : ℝ) in -π..π, v ((z1, b), c)‖ ^ 2) + (∫ (x : ℝ) in 0..M, m1 x)⁻¹ * ‖∫ (x : ℝ) in 0..M, m1 x • ∫ (c : ℝ) in -π..π, v ((x, b), c)‖ ^ 2
    --> z : (∫ (x : ℝ) in 0..M, m1 x)⁻¹ * ‖∫ (x : ℝ) in 0..M, m1 x • ∫ (c : ℝ) in -π..π, v2 ((x, b), c)‖ ^ 2 ≤ ∫ (x : ℝ) in 0..M, m1 x * ‖∫ (c : ℝ) in -π..π, v2 ((x, b), c)‖ ^ 2
    --> ⊢ (∫ (x : ℝ) in 0..M, m1 x)⁻¹ * (k2 b * ‖∫ (a : ℝ) in 0..M, m1 a • ∫ (c : ℝ) in -π..π, v2 ((a, b), c)‖ ^ 2 - m2 b * ‖∫ (a : ℝ) in 0..M, m1 a • ∫ (c : ℝ) in -π..π, v ((a, b), c)‖ ^ 2) ≤ ((m2 b * ∫ (x : ℝ) in 0..M, k1 x * ‖∫ (c : ℝ) in -π..π, v1 ((x, b), c)‖ ^ 2) + k2 b * ∫ (x : ℝ) in 0..M, m1 x * ‖∫ (c : ℝ) in -π..π, v2 ((x, b), c)‖ ^ 2) - m2 b * ∫ (x : ℝ) in 0..M, m1 x * ‖∫ (c : ℝ) in -π..π, v ((x, b), c)‖ ^ 2
    linarith [mul_le_mul_of_nonneg_left x b1, mul_le_mul_of_nonneg_left y b1, mul_le_mul_of_nonneg_left z b2]
  --> ⊢ (2 * π)⁻¹ * ∫ (a : ℝ) in 0..M, m2 b * (k1 a * ‖A v1 a b‖ ^ 2) + k2 b * (m1 a * ‖A v2 a b‖ ^ 2) - m2 b * (m1 a * ‖A v a b‖ ^ 2) ≤ …
  rw [← intervalIntegral.integral_const_mul]
  --> ⊢ ∫ (x : ℝ) in 0..M, (2 * π)⁻¹ * (m2 b * (k1 x * ‖A v1 x b‖ ^ 2) + k2 b * (m1 x * ‖A v2 x b‖ ^ 2) - m2 b * (m1 x * ‖A v x b‖ ^ 2)) ≤ …
  refine intervalIntegral.integral_mono_on l1 cint cint fun a ha => ?_
  --> a : ℝ;  ha : a ∈ Icc 0 M
  --> ⊢ (2 * π)⁻¹ * (m2 b * (k1 a * ‖A v1 a b‖ ^ 2) + k2 b * (m1 a * ‖A v2 a b‖ ^ 2) - m2 b * (m1 a * ‖A v a b‖ ^ 2)) ≤ …
  obtain ⟨a1, a2⟩ := n1 a ha
  --> a1 : 0 ≤ m1 a;  a2 : 0 ≤ k1 a
  have J {v : P3 → ℍ} (c : Continuous v) : (2 * π)⁻¹ * ‖A v a b‖ ^ 2 ≤ ∫ c in -π..π, ‖v ((a, b), c)‖ ^ 2 := by
    simpa [← two_mul] using jensen (f := fun c => v ((a, b), c)) (m := fun _ => 1) (by fun_prop) (by fun_prop)
      (neg_le_self pi_pos.le) (by simp) (by simp [pi_pos])
  have w := wirtinger (d3 a b) (by fun_prop) (per _)
  --> w : ∫ (x : ℝ) in -π..π, ‖v ((a, b), x)‖ ^ 2 ≤ (∫ (x : ℝ) in -π..π, ‖v3 ((a, b), x)‖ ^ 2) + (2 * π)⁻¹ * ‖∫ (x : ℝ) in -π..π, v ((a, b), x)‖ ^ 2
  dsimp only
  --> ⊢ … ≤ ∫ (c : ℝ) in -π..π, k1 a * m2 b * ‖v1 ((a, b), c)‖ ^ 2 + m1 a * k2 b * ‖v2 ((a, b), c)‖ ^ 2 + m1 a * m2 b * (‖v3 ((a, b), c)‖ ^ 2 - ‖v ((a, b), c)‖ ^ 2)
  rw [intervalIntegral.integral_add cint cint, intervalIntegral.integral_add cint cint]
  --> ⊢ … ≤ ((∫ (x : ℝ) in -π..π, k1 a * m2 b * ‖v1 ((a, b), x)‖ ^ 2) + ∫ (x : ℝ) in -π..π, m1 a * k2 b * ‖v2 ((a, b), x)‖ ^ 2) + ∫ (x : ℝ) in -π..π, m1 a * m2 b * (‖v3 ((a, b), x)‖ ^ 2 - ‖v ((a, b), x)‖ ^ 2)
  simp only [intervalIntegral.integral_const_mul]
  --> ⊢ … ≤ ((k1 a * m2 b * ∫ (x : ℝ) in -π..π, ‖v1 ((a, b), x)‖ ^ 2) + m1 a * k2 b * ∫ (x : ℝ) in -π..π, ‖v2 ((a, b), x)‖ ^ 2) + m1 a * m2 b * ∫ (x : ℝ) in -π..π, ‖v3 ((a, b), x)‖ ^ 2 - ‖v ((a, b), x)‖ ^ 2
  rw [intervalIntegral.integral_sub cint cint]
  --> ⊢ … ≤ … + m1 a * m2 b * ((∫ (x : ℝ) in -π..π, ‖v3 ((a, b), x)‖ ^ 2) - ∫ (x : ℝ) in -π..π, ‖v ((a, b), x)‖ ^ 2)
  linarith [mul_le_mul_of_nonneg_left (J c1) (mul_nonneg a2 b1), mul_le_mul_of_nonneg_left (J c2) (mul_nonneg a1 b2),
    mul_le_mul_of_nonneg_left w (mul_nonneg a1 b1)]
end
section
variable {f g : ℝ → ℝ → ℝ → ℝ}
lemma uncurry1 (h : ∀ a b c, HasDerivAt (fun a => f a b c) (g a b c) a) : D1 (fun p => f p.1.1 p.1.2 p.2) fun p => g p.1.1 p.1.2 p.2 := h
lemma uncurry2 (h : ∀ a b c, HasDerivAt (fun b => f a b c) (g a b c) b) : D2 (fun p => f p.1.1 p.1.2 p.2) fun p => g p.1.1 p.1.2 p.2 := h
lemma uncurry3 (h : ∀ a b c, HasDerivAt (fun c => f a b c) (g a b c) c) : D3 (fun p => f p.1.1 p.1.2 p.2) fun p => g p.1.1 p.1.2 p.2 := h
end

/-! ## The pointwise matrix inequality follows from the Bernstein coefficients -/
section
open Numerics
def Pos (E : ℕ → ℝ) : Prop := psd 8 fun a b => sgn a b * E (slot a b)
def GapFacts : Prop := 0 < kx ∧ 0 ≤ ky ∧ (0 < nu ∧ nu ≤ soft) ∧ 0 < 2 * mass + gapEnergy ∧ (∀ k < 3, multiplier k 0 0 = 0) ∧
  (∀ d < 2, edge d 0 = 0 ∧ edge d (cells d) = 1 ∧ ∀ c < cells d, ∀ k < degree + 1,
    atNode d c k k ≠ 0 ∧ ∀ j < degree + 1, j = k ∨ atNode d c k j = 0) ∧
  ∀ z < 2, ∀ c < cells 0, ∀ k < degree + 1, ∀ e < cells 1, ∀ l < degree + 1, Pos (coefficient z c k e l)
lemma Pos.sum {s : Finset ℕ} {w : ℕ → ℝ} {E : ℕ → ℕ → ℝ} {F : ℕ → ℝ} (h : ∀ l ∈ s, 0 ≤ w l ∧ Pos (E l))
    (e : ∀ n < 16, F n = ∑ l ∈ s, w l * E l n) : Pos F := fun x => by
  refine (Finset.sum_nonneg fun l hl => mul_nonneg (h l hl).1 ((h l hl).2 x)).trans_eq ?_
  --> ⊢ ∑ i ∈ s, w i * ∑ i_1 ∈ Finset.range 8, ∑ j ∈ Finset.range 8, x i_1 * (fun a b => sgn a b * E i (slot a b)) i_1 j * x j = …
  have this (a b : ℕ) := e (slot a b) (by unfold slot; /-> a b : ℕ  ⊢ (if a / 4 = b / 4 then 4 * max (a % 4) (b % 4) + min (a % 4) (b % 4) else 4 * min (a % 4) (b % 4) + max (a % 4) (b % 4)) < 16 -/ split_ifs <;> omega)
  --> this : ∀ (a b : ℕ), F (slot a b) = ∑ l ∈ s, w l * E l (slot a b)
  simp only [this, Finset.mul_sum, Finset.sum_mul]
  --> ⊢ ∑ x_1 ∈ s, ∑ x_2 ∈ Finset.range 8, ∑ i ∈ Finset.range 8, w x_1 * (x x_2 * (sgn x_2 i * E x_1 (slot x_2 i)) * x i) = ∑ x_1 ∈ Finset.range 8, ∑ x_2 ∈ Finset.range 8, ∑ i ∈ s, x x_1 * (sgn x_1 x_2 * (w i * E i (slot x_1 x_2))) * x x_2
  rw [Finset.sum_comm]; refine Finset.sum_congr rfl fun a _ => ?_
  --> a : ℕ;  x✝ : a ∈ Finset.range 8
  --> ⊢ ∑ x_1 ∈ s, ∑ i ∈ Finset.range 8, w x_1 * (x a * (sgn a i * E x_1 (slot a i)) * x i) = ∑ x_1 ∈ Finset.range 8, ∑ i ∈ s, x a * (sgn a x_1 * (w i * E i (slot a x_1))) * x x_1
  rw [Finset.sum_comm]; /-> ⊢ ∑ y ∈ Finset.range 8, ∑ x_1 ∈ s, w x_1 * (x a * (sgn a y * E x_1 (slot a y)) * x y) = … -/ exact Finset.sum_congr rfl fun b _ => Finset.sum_congr rfl fun l _ => by ring

/-- On `(0, 1)`, `f` is a polynomial of degree at most `n`. -/
def Deg (n : ℤ) (f : ℝ → ℝ) : Prop := ∃ p : Polynomial ℝ, p.natDegree ≤ n ∧ ∀ z ∈ Ioo 0 1, f z = p.eval z
section
variable {f g : ℝ → ℝ} {n m : ℤ}
lemma Deg.const (c : ℝ) : Deg 0 fun _ => c := ⟨.C c, by simp, by simp⟩
lemma Deg.id : Deg 1 fun z => z := ⟨.X, by simp, by simp⟩
lemma Deg.mono (a : Deg n f) (l : n ≤ m) : Deg m f := have ⟨p, a, b⟩ := a; ⟨p, a.trans l, b⟩
lemma Deg.congr (a : Deg n f) (l : ∀ z ∈ Ioo 0 1, g z = f z) : Deg n g := have ⟨p, a, b⟩ := a; ⟨p, a, fun z h => (l z h).trans (b z h)⟩
lemma Deg.add : Deg n f → Deg m g → Deg (max n m) fun z => f z + g z := fun ⟨p, a, b⟩ ⟨q, c, d⟩ =>
  ⟨p + q, by have := p.natDegree_add_le q; omega, fun z h => by simp [b z h, d z h]⟩
lemma Deg.sub : Deg n f → Deg m g → Deg (max n m) fun z => f z - g z := fun ⟨p, a, b⟩ ⟨q, c, d⟩ =>
  ⟨p - q, by have := p.natDegree_sub_le q; omega, fun z h => by simp [b z h, d z h]⟩
lemma Deg.mul : Deg n f → Deg m g → Deg (n + m) fun z => f z * g z := fun ⟨p, a, b⟩ ⟨q, c, d⟩ =>
  ⟨p * q, by have := p.natDegree_mul_le (q := q); omega, fun z h => by simp [b z h, d z h]⟩
lemma Deg.pow (k : ℕ) : Deg n f → Deg (k * n) fun z => f z ^ k := fun ⟨p, a, b⟩ =>
  ⟨p ^ k, by rw [p.natDegree_pow]; push_cast; gcongr, fun z h => by simp [b z h]⟩
lemma Deg.prod {ι} (s : Finset ι) {n : ι → ℤ} {f : ι → ℝ → ℝ} (h : ∀ i, Deg (n i) (f i)) : Deg (∑ i ∈ s, n i) fun z => ∏ i ∈ s, f i z := by
  induction s using Finset.cons_induction with
  --> ⊢ Deg (∑ i ∈ ∅, n i) fun z => ∏ i ∈ ∅, f i z
  | empty => exact Deg.const 1
  --> a : ι;  h✝ : a ∉ s;  ih : Deg (∑ i ∈ s, n i) fun z => ∏ i ∈ s, f i z
  --> ⊢ Deg (∑ i ∈ Finset.cons a s h✝, n i) fun z => ∏ i ∈ Finset.cons a s h✝, f i z
  | cons a s _ ih => simpa using (h a).mul ih
lemma Deg.sum {f : ℕ → ℝ → ℝ} (l : 0 ≤ n) (N) (h : ∀ i < N, Deg n (f i)) : Deg n fun z => ∑ i ∈ Finset.range N, f i z := by
  induction N with
  --> h : ∀ i < 0, Deg n (f i)  ⊢ Deg n fun z => ∑ i ∈ Finset.range 0, f i z
  | zero => exact (Deg.const 0).mono l
  --> ih : (∀ i < N, Deg n (f i)) → Deg n fun z => ∑ i ∈ Finset.range N, f i z
  --> h : ∀ i < N + 1, Deg n (f i)  ⊢ Deg n fun z => ∑ i ∈ Finset.range (N + 1), f i z
  | succ N ih => simpa [Finset.sum_range_succ] using (ih fun i _ => h i (by omega)).add (h N (by omega))
end
macro "deg" : tactic => `(tactic| (
  apply Deg.mono
  · repeat with_reducible first | exact Deg.const _ | assumption | apply Deg.add | apply Deg.sub | apply Deg.mul | apply Deg.pow
  · decide))

/-- Positive polynomials of known degrees. The last one stands for the point at infinity. -/
def wt (ρ : ℤ) : Fin 7 → ℤ := ![ρ, 2, 2, 2, 2, 8, 1]
structure Factors where
  d : Fin 7 → ℝ → ℝ
  ρ : ℤ
  le : ρ ≤ 1
  dg : ∀ j, Deg (wt ρ j) (d j)
  pos : ∀ z ∈ Ioo 0 1, ∀ j, 0 < d j z
/-- `f` is a rational function, whose order at the `j`th factor is at least `k j`. -/
def Val (D : Factors) (k : Fin 7 → ℤ) (f : ℝ → ℝ) : Prop := Deg (-∑ j, k j * wt D.ρ j) fun z => f z * ∏ j, D.d j z ^ (-k j)
section
variable {D : Factors} {f g : ℝ → ℝ} {k l : Fin 7 → ℤ}
lemma Val.const (c : ℝ) : Val D 0 fun _ => c := by simpa [Val] using Deg.const c
lemma Val.congr (a : Val D k f) (l : ∀ z ∈ Ioo 0 1, g z = f z) : Val D k g := Deg.congr a fun z h => by rw [l z h]
lemma Val.mul (a : Val D k f) (b : Val D l g) : Val D (k + l) fun z => f z * g z :=
  ((Deg.mul a b).mono (by simp [add_mul, Finset.sum_add_distrib])).congr fun z h => by
    --> ⊢ (fun z => f z * g z) z * ∏ j, D.d j z ^ (-(k + l) j) = (f z * ∏ j, D.d j z ^ (-k j)) * (g z * ∏ j, D.d j z ^ (-l j))
    simp only [Pi.add_apply, neg_add, fun j => zpow_add₀ (D.pos z h j).ne', Finset.prod_mul_distrib]; /-> ⊢ f z * g z * ((∏ x, D.d x z ^ (-k x)) * ∏ x, D.d x z ^ (-l x)) = … -/ ring
lemma Val.mono (a : Val D k f) (le : ∀ j, l j ≤ k j) : Val D l f := by
  have e (j) : ((k j - l j).toNat : ℤ) = k j - l j := Int.toNat_of_nonneg (sub_nonneg.2 (le j))
  have : Val D (l - k) fun _ => 1 := ((Deg.prod .univ fun j => (D.dg j).pow (k j - l j).toNat).mono
    (by simp only [e]; simp [sub_mul])).congr fun z _ => by simp only [← zpow_natCast, e, one_mul, Pi.sub_apply, neg_sub]
  --> this : Val D (l - k) fun x => 1
  simpa using a.mul this
lemma Val.add (a : Val D k f) (b : Val D l g) : Val D (k ⊓ l) fun z => f z + g z :=
  ((Deg.add (a.mono (l := k ⊓ l) fun _ => inf_le_left) (b.mono (l := k ⊓ l) fun _ => inf_le_right)).mono (max_self _).le).congr fun z _ => add_mul ..
lemma Val.sub (a : Val D k f) (b : Val D l g) : Val D (k ⊓ l) fun z => f z - g z := by
  simpa [sub_eq_add_neg] using a.add ((Val.const (-1)).mul b)
lemma Val.pow (n : ℕ) (a : Val D k f) : Val D (fun j => n * k j) fun z => f z ^ n := by
  induction n with
  --> ⊢ Val D (fun j => ↑0 * k j) fun z => f z ^ 0
  | zero => exact ((Val.const 1).mono (by simp)).congr (by simp)
  --> ih : Val D (fun j => ↑n * k j) fun z => f z ^ n
  --> ⊢ Val D (fun j => ↑(n + 1) * k j) fun z => f z ^ (n + 1)
  | succ n ih => exact ((ih.mul a).mono (by simp [add_mul])).congr (by simp [pow_succ])
lemma Val.zero (l : 0 ≤ -∑ j, k j * wt D.ρ j) : Val D k fun _ => 0 := ((Deg.const 0).mono l).congr (by simp)
lemma Val.sum {f : ℕ → ℝ → ℝ} (l : 0 ≤ -∑ j, k j * wt D.ρ j) (N) (h : ∀ i < N, Val D k (f i)) : Val D k fun z => ∑ i ∈ Finset.range N, f i z :=
  (Deg.sum l N h).congr fun z _ => Finset.sum_mul ..
macro "orders" : tactic => `(tactic| (
  apply Val.mono
  · repeat with_reducible first | exact Val.const _ | assumption | apply Val.add | apply Val.sub | apply Val.mul | apply Val.pow))

lemma entry_val (h0 : ∀ k < 3, multiplier k 0 0 = 0) {ξ η S s r p : ℝ → ℝ}
    (_ : Val D ![0, -1, 0, 0, 0, 0, 0] ξ) (_ : Val D ![1, -1, 0, 0, 0, 0, 0] S)
    (_ : Val D ![0, 0, 0, -1, 0, 0, 0] η) (_ : Val D ![1, 0, 0, -1, 0, 0, 0] s)
    (a : Val D ![0, 1, -1, 0, 0, 0, 0] fun z => vx (ξ z)) (_ : Val D ![2, 0, -1, 0, 0, 0, 0] fun z => cx (ξ z))
    (b : Val D ![0, 0, 0, 1, -1, 0, 0] fun z => vy (η z)) (_ : Val D ![2, 0, 0, 0, -1, 0, 0] fun z => cy (η z))
    (_ : Val D ![0, 1, 0, 0, 0, 0, -2] fun z => 1 / (ξ z + 1)) (_ : Val D ![0, 0, 0, 1, 0, 0, -2] fun z => 1 / (η z + 1))
    (_ : Val D ![0, 2, 0, 2, 0, -1, 0] fun z => 1 / ((2 * mass + gapEnergy) * (S z ^ 2 + s z ^ 2) + 2 * soft * ξ z))
    (_ : Val D ![-1, 0, 0, 0, 0, 0, 0] fun z => 1 / r z) (_ : Val D ![0, 1, 0, 0, 0, 0, -2] fun z => 1 - p z ^ 2) (n) (hn : n < 16) :
    Val D (fun j => -(![0, 0, max 7 (terms + 2), 2, terms + 1, 1, 6] j : ℕ)) fun z =>
      rescale (n / 4) (r z) (p z) * rescale (n % 4) (r z) (p z) * entry n (ξ z) (η z) (S z) (s z) := by
  have T : 2 ≤ terms := by decide
  have L (o : ℤ) (h : o = 0 ∨ o = 2) : 0 ≤ -∑ j, ![o, 0, 1 - terms, 0, 1 - terms, 0, 0] j * wt D.ρ j := by
    have := D.le
    --> this : D.ρ ≤ 1
    rcases h with rfl | rfl <;> simp [Fin.sum_univ_seven, wt] <;> omega
  have u (k) : Val D ![if k < 3 then 2 else 0, 0, 1 - terms, 0, 1 - terms, 0, 0] fun z => U k (ξ z) (η z) := by
    have L := L (if k < 3 then 2 else 0) (by omega)
    --> L : 0 ≤ -∑ j, ![if k < 3 then 2 else 0, 0, 1 - ↑terms, 0, 1 - ↑terms, 0, 0] j * wt D.ρ j
    simp only [U, Finset.sum_mul]
    --> ⊢ Val D … fun z => ∑ x ∈ Finset.range terms, ∑ i ∈ Finset.range terms, multiplier k x i * cy (η z) ^ i * cx (ξ z) ^ x
    refine Val.sum L _ fun i hi => Val.sum L _ fun j hj => ?_
    --> i : ℕ;  hi : i < terms;  j : ℕ;  hj : j < terms
    --> ⊢ Val D … fun z => multiplier k i j * cy (η z) ^ j * cx (ξ z) ^ i
    by_cases e : k < 3 ∧ i = 0 ∧ j = 0
    --> e : k < 3 ∧ i = 0 ∧ j = 0
    · exact (Val.zero L).congr (by simp [e, h0])
    --> e : ¬(k < 3 ∧ i = 0 ∧ j = 0)
    orders; intro x; /-> x : Fin 7  ⊢ … x ≤ ((0 + fun j_1 => ↑j * ![2, 0, 0, 0, -1, 0, 0] j_1) + fun j => ↑i * ![2, 0, -1, 0, 0, 0, 0] j) x -/ fin_cases x <;> simp <;> omega
  have ux (k) : Val D _ fun z => Ux k (ξ z) (η z) := Val.mul (k := ![0, 0, 1 - terms, 0, 1 - terms, 0, 0]) (by
    --> k : ℕ
    --> ⊢ Val D ![0, 0, 1 - ↑terms, 0, 1 - ↑terms, 0, 0] fun z => ∑ i ∈ Finset.range terms, (∑ j ∈ Finset.range terms, multiplier k i j * cy (η z) ^ j) * (↑i * cx (ξ z) ^ (i - 1))
    simp only [Finset.sum_mul]
    --> ⊢ Val D … fun z => ∑ x ∈ Finset.range terms, ∑ i ∈ Finset.range terms, multiplier k x i * cy (η z) ^ i * (↑x * cx (ξ z) ^ (x - 1))
    refine Val.sum (L 0 (by omega)) _ fun i hi => Val.sum (L 0 (by omega)) _ fun j hj => ?_
    --> i : ℕ;  hi : i < terms;  j : ℕ;  hj : j < terms
    --> ⊢ Val D … fun z => multiplier k i j * cy (η z) ^ j * (↑i * cx (ξ z) ^ (i - 1))
    orders; intro x; fin_cases x <;> simp <;> omega) ((Val.const kx).mul (a.pow 2))
  --> ux : ∀ (k : ℕ), Val D (![0, 0, 1 - ↑terms, 0, 1 - ↑terms, 0, 0] + (0 + fun j => ↑2 * ![0, 1, -1, 0, 0, 0, 0] j)) fun z => Ux k (ξ z) (η z)
  have uy (k) : Val D _ fun z => Uy k (ξ z) (η z) := Val.mul (k := ![0, 0, 1 - terms, 0, 1 - terms, 0, 0]) (by
    --> k : ℕ
    --> ⊢ Val D ![0, 0, 1 - ↑terms, 0, 1 - ↑terms, 0, 0] fun z => ∑ i ∈ Finset.range terms, (∑ j ∈ Finset.range terms, multiplier k i j * (↑j * cy (η z) ^ (j - 1))) * cx (ξ z) ^ i
    simp only [Finset.sum_mul]
    --> ⊢ Val D … fun z => ∑ x ∈ Finset.range terms, ∑ i ∈ Finset.range terms, multiplier k x i * (↑i * cy (η z) ^ (i - 1)) * cx (ξ z) ^ x
    refine Val.sum (L 0 (by omega)) _ fun i hi => Val.sum (L 0 (by omega)) _ fun j hj => ?_
    --> i : ℕ;  hi : i < terms;  j : ℕ;  hj : j < terms
    --> ⊢ Val D … fun z => multiplier k i j * (↑j * cy (η z) ^ (j - 1)) * cx (ξ z) ^ i
    orders; intro x; fin_cases x <;> simp <;> omega) ((Val.const (1 + ky)).mul (b.pow 2))
  --> uy : ∀ (k : ℕ), Val D (![0, 0, 1 - ↑terms, 0, 1 - ↑terms, 0, 0] + (0 + fun j => ↑2 * ![0, 0, 0, 1, -1, 0, 0] j)) fun z => Uy k (ξ z) (η z)
  have := u 0; have := u 1; have := u 2; have := u 3; have := u 4; have := u 5; have := u 6
  --> this✝⁵ : Val D ![if 0 < 3 then 2 else 0, 0, 1 - ↑terms, 0, 1 - ↑terms, 0, 0] fun z => U 0 (ξ z) (η z)
  --> this✝⁴ : Val D ![if 1 < 3 then 2 else 0, 0, 1 - ↑terms, 0, 1 - ↑terms, 0, 0] fun z => U 1 (ξ z) (η z)
  --> this✝³ : Val D ![if 2 < 3 then 2 else 0, 0, 1 - ↑terms, 0, 1 - ↑terms, 0, 0] fun z => U 2 (ξ z) (η z)
  --> this✝² : Val D ![if 3 < 3 then 2 else 0, 0, 1 - ↑terms, 0, 1 - ↑terms, 0, 0] fun z => U 3 (ξ z) (η z)
  --> this✝¹ : Val D ![if 4 < 3 then 2 else 0, 0, 1 - ↑terms, 0, 1 - ↑terms, 0, 0] fun z => U 4 (ξ z) (η z)
  --> this✝ : Val D ![if 5 < 3 then 2 else 0, 0, 1 - ↑terms, 0, 1 - ↑terms, 0, 0] fun z => U 5 (ξ z) (η z)
  --> this : Val D ![if 6 < 3 then 2 else 0, 0, 1 - ↑terms, 0, 1 - ↑terms, 0, 0] fun z => U 6 (ξ z) (η z)
  have := ux 0; have := ux 2; have := ux 4; have := ux 5; have := uy 0; have := uy 1; have := uy 3; have := uy 6
  --> this✝⁶ : Val D (![0, 0, 1 - ↑terms, 0, 1 - ↑terms, 0, 0] + (0 + fun j => ↑2 * ![0, 1, -1, 0, 0, 0, 0] j)) fun z => Ux 0 (ξ z) (η z)
  --> this✝⁵ : Val D (![0, 0, 1 - ↑terms, 0, 1 - ↑terms, 0, 0] + (0 + fun j => ↑2 * ![0, 1, -1, 0, 0, 0, 0] j)) fun z => Ux 2 (ξ z) (η z)
  --> this✝⁴ : Val D (![0, 0, 1 - ↑terms, 0, 1 - ↑terms, 0, 0] + (0 + fun j => ↑2 * ![0, 1, -1, 0, 0, 0, 0] j)) fun z => Ux 4 (ξ z) (η z)
  --> this✝³ : Val D (![0, 0, 1 - ↑terms, 0, 1 - ↑terms, 0, 0] + (0 + fun j => ↑2 * ![0, 1, -1, 0, 0, 0, 0] j)) fun z => Ux 5 (ξ z) (η z)
  --> this✝² : Val D (![0, 0, 1 - ↑terms, 0, 1 - ↑terms, 0, 0] + (0 + fun j => ↑2 * ![0, 0, 0, 1, -1, 0, 0] j)) fun z => Uy 0 (ξ z) (η z)
  --> this✝¹ : Val D (![0, 0, 1 - ↑terms, 0, 1 - ↑terms, 0, 0] + (0 + fun j => ↑2 * ![0, 0, 0, 1, -1, 0, 0] j)) fun z => Uy 1 (ξ z) (η z)
  --> this✝ : Val D (![0, 0, 1 - ↑terms, 0, 1 - ↑terms, 0, 0] + (0 + fun j => ↑2 * ![0, 0, 0, 1, -1, 0, 0] j)) fun z => Uy 3 (ξ z) (η z)
  --> this : Val D (![0, 0, 1 - ↑terms, 0, 1 - ↑terms, 0, 0] + (0 + fun j => ↑2 * ![0, 0, 0, 1, -1, 0, 0] j)) fun z => Uy 6 (ξ z) (η z)
  interval_cases n <;> simp only [entry, tilt, rescale, Nat.reduceDiv, Nat.reduceMod, Nat.reduceLT, Nat.reduceEqDiff, reduceIte] <;>
    (orders; decide +kernel)
end

lemma factors_pos (G : GapFacts) {p q : ℝ} (a : 0 < p) (b : p < 1) :
    0 < 1 - p ^ 2 ∧ 0 < 1 - p ^ 2 + 2 * kx * p ^ 2 ∧ 0 < 1 + q ^ 2 ∧ 0 < 1 + q ^ 2 + 2 * ky * q ^ 2 ∧ 0 < denominator p q := by
  obtain ⟨_, _, n, _, _⟩ := G
  --> left✝² : 0 < kx;  left✝¹ : 0 ≤ ky;  n : 0 < nu ∧ nu ≤ soft;  left✝ : 0 < 2 * mass + gapEnergy
  --> right✝ : (∀ k < 3, multiplier k 0 0 = 0) ∧ (∀ d < 2, edge d 0 = 0 ∧ edge d (cells d) = 1 ∧ ∀ c < cells d, ∀ k < degree + 1, atNode d c k k ≠ 0 ∧ ∀ j < degree + 1, j = k ∨ atNode d c k j = 0) ∧ ∀ z < 2, ∀ c < cells 0, ∀ k < degree + 1, ∀ e < cells 1, ∀ l < degree + 1, Pos (coefficient z c k e l)
  have := n.1.trans_le n.2
  --> this : 0 < soft
  have : 0 < 1 - p ^ 2 := by nlinarith
  unfold denominator; /-> ⊢ 0 < 1 - p ^ 2 ∧ 0 < 1 - p ^ 2 + 2 * kx * p ^ 2 ∧ 0 < 1 + q ^ 2 ∧ 0 < 1 + q ^ 2 + 2 * ky * q ^ 2 ∧ 0 < 4 * (2 * mass + gapEnergy) * (p ^ 2 + q ^ 2) * (1 + p ^ 2 * q ^ 2) + 2 * soft * (1 + p ^ 2) * (1 - p ^ 2) * (1 + q ^ 2) ^ 2 -/ refine ⟨?_, ?_, ?_, ?_, ?_⟩ <;> positivity
lemma cleared_deg (G : GapFacts) {r p q p' q' : ℝ → ℝ} {ρ} (le : ρ = 0 ∨ ρ = 1) (dr : Deg ρ r) (dp' : Deg (1 - ρ) p') (dq' : Deg (1 - ρ) q')
    (ep : ∀ z, p z = r z * p' z) (eq : ∀ z, q z = r z * q' z) (h : ∀ z ∈ Ioo 0 1, 0 < r z ∧ 0 < p z ∧ p z < 1) (n) (hn : n < 16) :
    Deg degree fun z => cleared n (r z) (p z) (q z) := by
  have dp : Deg 1 p := ((dr.mul dp').mono (by omega)).congr fun z _ => ep z
  have dq : Deg 1 q := ((dr.mul dq').mono (by omega)).congr fun z _ => eq z
  have P (z) (hz : z ∈ Ioo 0 1) := factors_pos G (q := q z) (h z hz).2.1 (h z hz).2.2
  --> P : ∀ z ∈ Ioo 0 1, 0 < 1 - p z ^ 2 ∧ 0 < 1 - p z ^ 2 + 2 * kx * p z ^ 2 ∧ 0 < 1 + q z ^ 2 ∧ 0 < 1 + q z ^ 2 + 2 * ky * q z ^ 2 ∧ 0 < denominator (p z) (q z)
  let D : Factors := ⟨![r, fun z => 1 - p z ^ 2, fun z => 1 - p z ^ 2 + 2 * kx * p z ^ 2, fun z => 1 + q z ^ 2,
    fun z => 1 + q z ^ 2 + 2 * ky * q z ^ 2, fun z => denominator (p z) (q z), fun _ => 1], ρ, by omega,
    fun j => by fin_cases j; exact dr; /-> ⊢ Deg (wt ρ ((fun i => i) ⟨1, ⋯⟩)) (![r, fun z => 1 - p z ^ 2, fun z => 1 - p z ^ 2 + 2 * kx * p z ^ 2, fun z => 1 + q z ^ 2, fun z => 1 + q z ^ 2 + 2 * ky * q z ^ 2, fun z => denominator (p z) (q z), fun x => 1] ((fun i => i) ⟨1, ⋯⟩)) -/ all_goals (simp [wt, denominator]; deg),
    fun z hz j => by obtain ⟨a, b, c, d, e⟩ := P z hz; fin_cases j; /-> z : ℝ;  hz : z ∈ Ioo 0 1;  a : 0 < 1 - p z ^ 2;  b : 0 < 1 - p z ^ 2 + 2 * kx * p z ^ 2;  c : 0 < 1 + q z ^ 2;  d : 0 < 1 + q z ^ 2 + 2 * ky * q z ^ 2;  e : 0 < denominator (p z) (q z)  ⊢ 0 < ![r, fun z => 1 - p z ^ 2, fun z => 1 - p z ^ 2 + 2 * kx * p z ^ 2, fun z => 1 + q z ^ 2, fun z => 1 + q z ^ 2 + 2 * ky * q z ^ 2, fun z => denominator (p z) (q z), fun x => 1] ((fun i => i) ⟨0, ⋯⟩) z -/ exacts [(h z hz).1, a, b, c, d, e, one_pos]⟩
  have atom {k0 k1 k2 k3 k4 k5 k6 : ℤ} {f : ℝ → ℝ} (g : ℝ → ℝ)
      (dg : Deg (-(k0 * ρ + k1 * 2 + k2 * 2 + k3 * 2 + k4 * 2 + k5 * 8 + k6 * 1)) g)
      (e : ∀ z (A B C E F : ℝ), r z ≠ 0 → A ≠ 0 → B ≠ 0 → C ≠ 0 → E ≠ 0 → F ≠ 0 → 1 - p z ^ 2 = A → A + 2 * kx * p z ^ 2 = B → 1 + q z ^ 2 = C →
        C + 2 * ky * q z ^ 2 = E → denominator (p z) (q z) = F → vx ((1 + p z ^ 2) / A) = A / B → vy ((1 - q z ^ 2) / C) = C / E →
        (1 + p z ^ 2) / A + 1 = 2 / A → (1 - q z ^ 2) / C + 1 = 2 / C →
        (2 * mass + gapEnergy) * ((2 * p z / A) ^ 2 + (2 * q z / C) ^ 2) + 2 * soft * ((1 + p z ^ 2) / A) = F / (A * C) ^ 2 →
        f z * (r z ^ (-k0) * A ^ (-k1) * B ^ (-k2) * C ^ (-k3) * E ^ (-k4) * F ^ (-k5)) = g z) : Val D ![k0, k1, k2, k3, k4, k5, k6] f := by
    rw [Val, Fin.sum_univ_seven]
    --> ⊢ Deg (-(![k0, k1, k2, k3, k4, k5, k6] 0 * wt D.ρ 0 + ![k0, k1, k2, k3, k4, k5, k6] 1 * wt D.ρ 1 + ![k0, k1, k2, k3, k4, k5, k6] 2 * wt D.ρ 2 + ![k0, k1, k2, k3, k4, k5, k6] 3 * wt D.ρ 3 + ![k0, k1, k2, k3, k4, k5, k6] 4 * wt D.ρ 4 + ![k0, k1, k2, k3, k4, k5, k6] 5 * wt D.ρ 5 + ![k0, k1, k2, k3, k4, k5, k6] 6 * wt D.ρ 6)) fun z => f z * ∏ j, D.d j z ^ (-![k0, k1, k2, k3, k4, k5, k6] j)
    refine Deg.congr dg fun z hz => ?_
    --> z : ℝ;  hz : z ∈ Ioo 0 1  ⊢ f z * ∏ j, D.d j z ^ (-![k0, k1, k2, k3, k4, k5, k6] j) = g z
    obtain ⟨a, b, c, d, f⟩ := P z hz
    --> e : ∀ (z A B C E F : ℝ), r z ≠ 0 → A ≠ 0 → B ≠ 0 → C ≠ 0 → E ≠ 0 → F ≠ 0 → 1 - p z ^ 2 = A → A + 2 * kx * p z ^ 2 = B → 1 + q z ^ 2 = C → C + 2 * ky * q z ^ 2 = E → denominator (p z) (q z) = F → vx ((1 + p z ^ 2) / A) = A / B → vy ((1 - q z ^ 2) / C) = C / E → (1 + p z ^ 2) / A + 1 = 2 / A → (1 - q z ^ 2) / C + 1 = 2 / C → … → f✝ z * … = g z
    --> a : 0 < 1 - p z ^ 2;  b : 0 < 1 - p z ^ 2 + 2 * kx * p z ^ 2;  c : 0 < 1 + q z ^ 2
    --> d : 0 < 1 + q z ^ 2 + 2 * ky * q z ^ 2;  f : 0 < denominator (p z) (q z)
    --> ⊢ f✝ z * ∏ j, D.d j z ^ (-![k0, k1, k2, k3, k4, k5, k6] j) = g z
    rw [← e z _ _ _ _ _ (h z hz).1.ne' a.ne' b.ne' c.ne' d.ne' f.ne' rfl rfl rfl rfl rfl]
    --> ⊢ … = f✝ z * (r z ^ (-k0) * (1 - p z ^ 2) ^ (-k1) * (1 - p z ^ 2 + 2 * kx * p z ^ 2) ^ (-k2) * (1 + q z ^ 2) ^ (-k3) * (1 + q z ^ 2 + 2 * ky * q z ^ 2) ^ (-k4) * denominator (p z) (q z) ^ (-k5))
    · simp [Fin.prod_univ_seven, D]; left; /-> ⊢ (denominator (p z) (q z) ^ k5)⁻¹ * (((1 + q z ^ 2 + 2 * ky * q z ^ 2) ^ k4)⁻¹ * (((1 + q z ^ 2) ^ k3)⁻¹ * (((1 - p z ^ 2 + 2 * kx * p z ^ 2) ^ k2)⁻¹ * (((1 - p z ^ 2) ^ k1)⁻¹ * (r z ^ k0)⁻¹)))) = (r z ^ k0)⁻¹ * ((1 - p z ^ 2) ^ k1)⁻¹ * ((1 - p z ^ 2 + 2 * kx * p z ^ 2) ^ k2)⁻¹ * ((1 + q z ^ 2) ^ k3)⁻¹ * ((1 + q z ^ 2 + 2 * ky * q z ^ 2) ^ k4)⁻¹ * (denominator (p z) (q z) ^ k5)⁻¹ -/ ring
    --> ⊢ vx ((1 + p z ^ 2) / (1 - p z ^ 2)) = (1 - p z ^ 2) / (1 - p z ^ 2 + 2 * kx * p z ^ 2)
    · rw [vx, ← one_div_div _ (1 - p z ^ 2)]; congr 1; field_simp; /-> ⊢ 1 - p z ^ 2 + kx * (1 + p z ^ 2 - (1 - p z ^ 2)) = 1 - p z ^ 2 + kx * p z ^ 2 * 2 -/ ring
    --> ⊢ vy ((1 - q z ^ 2) / (1 + q z ^ 2)) = (1 + q z ^ 2) / (1 + q z ^ 2 + 2 * ky * q z ^ 2)
    · rw [vy, ← one_div_div _ (1 + q z ^ 2)]; congr 1; field_simp; /-> ⊢ 1 + q z ^ 2 + ky * (1 + q z ^ 2 - (1 - q z ^ 2)) = 1 + q z ^ 2 + ky * q z ^ 2 * 2 -/ ring
    --> ⊢ (1 + p z ^ 2) / (1 - p z ^ 2) + 1 = 2 / (1 - p z ^ 2)
    · field_simp; /-> ⊢ 1 + p z ^ 2 + (1 - p z ^ 2) = 2 -/ ring
    --> ⊢ (1 - q z ^ 2) / (1 + q z ^ 2) + 1 = 2 / (1 + q z ^ 2)
    · field_simp; /-> ⊢ 1 - q z ^ 2 + (1 + q z ^ 2) = 2 -/ ring
    --> ⊢ (2 * mass + gapEnergy) * ((2 * p z / (1 - p z ^ 2)) ^ 2 + (2 * q z / (1 + q z ^ 2)) ^ 2) + 2 * soft * ((1 + p z ^ 2) / (1 - p z ^ 2)) = denominator (p z) (q z) / ((1 - p z ^ 2) * (1 + q z ^ 2)) ^ 2
    · unfold denominator; field_simp; /-> ⊢ 2 * (2 * (2 * mass + gapEnergy) * (p z ^ 2 * (1 + q z ^ 2) ^ 2 + (1 - p z ^ 2) ^ 2 * q z ^ 2) + (1 - p z ^ 2) * (1 + q z ^ 2) ^ 2 * soft * (1 + p z ^ 2)) = (2 * mass + gapEnergy) * 4 * (p z ^ 2 + q z ^ 2) * (1 + p z ^ 2 * q z ^ 2) + 2 * (1 - p z ^ 2) * (1 + q z ^ 2) ^ 2 * soft * (1 + p z ^ 2) -/ ring
  refine (Deg.mono (entry_val (D := D) G.2.2.2.2.1 (ξ := fun z => (1 + p z ^ 2) / (1 - p z ^ 2)) (η := fun z => (1 - q z ^ 2) / (1 + q z ^ 2))
    (S := fun z => 2 * p z / (1 - p z ^ 2)) (s := fun z => 2 * q z / (1 + q z ^ 2)) (r := r) (p := p)
    (atom (fun z => 1 + p z ^ 2) ?_ ?_) (atom (fun z => 2 * p' z) ?_ ?_) (atom (fun z => 1 - q z ^ 2) ?_ ?_) (atom (fun z => 2 * q' z) ?_ ?_)
    (atom (fun z => 1) ?_ ?_) (atom (fun z => 2 * kx * p' z ^ 2) ?_ ?_) (atom (fun z => 1) ?_ ?_) (atom (fun z => 2 * (1 + ky) * q' z ^ 2) ?_ ?_)
    (atom (fun z => 1 / 2) ?_ ?_) (atom (fun z => 1 / 2) ?_ ?_) (atom (fun z => 1) ?_ ?_) (atom (fun z => 1) ?_ ?_) (atom (fun z => 1) ?_ ?_)
    n hn) ?A).congr ?B
  case A => simp only [D]; /-> ⊢ -∑ x, -↑(![0, 0, max 7 (terms + 2), 2, terms + 1, 1, 6] x) * wt ρ x ≤ ↑degree -/ rcases le with rfl | rfl <;> decide +kernel
  case B => intro z _; simp only [neg_neg, zpow_natCast, Fin.prod_univ_seven, cleared]; rw [mul_comm]; /-> z : ℝ;  a✝ : z ∈ Ioo 0 1  ⊢ (long) -/ simp [D, clearing]
  --> ⊢ Deg (-(0 * ρ + -1 * 2 + 0 * 2 + 0 * 2 + 0 * 2 + 0 * 8 + 0 * 1)) fun z => 1 + p z ^ 2
  all_goals first
    | (intro z A B C E F _ _ _ _ _ _ a b c d e e1 e2 e3 e4 e5
       simp only [cx, cy, a, c, e1, e2, e3, e4, e5, neg_zero, zpow_zero, mul_one, neg_neg]; field_simp <;> (subst a c; simp only [ep, eq]) <;> ring1)
    | (clear atom; clear_value D; rcases le with rfl | rfl <;> deg)

lemma node_mem {j} (h : j < degree + 1) : node j ∈ Ioo 0 1 := by
  have : degree < 127 := by decide
  have : (j : ℝ) < 127 := by exact_mod_cast (by omega : j < 127)
  exact ⟨by unfold node; positivity, by unfold node; push_cast; /-> ⊢ (↑j + 1) / 128 < 1 -/ linarith⟩
lemma bernstein (G : GapFacts) {d} (hd : d < 2) {z : ℝ} (hz : z ∈ Ioo 0 1) : ∃ c < cells d, ∃ w : ℕ → ℝ, (∀ l, 0 ≤ w l) ∧
    ∀ f, Deg degree f → f z = ∑ l ∈ Finset.range (degree + 1), w l * ∑ k ∈ Finset.range (degree + 1), toBernstein d c l k * f (node k) := by
  obtain ⟨e0, e1, h⟩ := G.2.2.2.2.2.1 d hd
  --> e0 : edge d 0 = 0;  e1 : edge d (cells d) = 1
  --> h : ∀ c < cells d, ∀ k < degree + 1, atNode d c k k ≠ 0 ∧ ∀ j < degree + 1, j = k ∨ atNode d c k j = 0
  obtain ⟨c, hc, a, b⟩ : ∃ c < cells d, edge d c ≤ z ∧ z ≤ edge d (c + 1) := by
    by_contra! n
    --> n : ∀ c < cells d, edge d c ≤ z → edge d (c + 1) < z  ⊢ False
    have this (c : ℕ) : c ≤ cells d → edge d c ≤ z := by
      induction c with
      --> ⊢ 0 ≤ cells d → edge d 0 ≤ z
      | zero => exact fun _ => e0 ▸ hz.1.le
      --> ih : c ≤ cells d → edge d c ≤ z  ⊢ c + 1 ≤ cells d → edge d (c + 1) ≤ z
      | succ c ih => exact fun l => (n c l (ih (by omega))).le
    linarith [this _ le_rfl, hz.2]
  refine ⟨c, hc, fun l => (z - edge d c) ^ l * (edge d (c + 1) - z) ^ (degree - l),
    fun l => mul_nonneg (pow_nonneg (sub_nonneg.2 a) _) (pow_nonneg (sub_nonneg.2 b) _), fun f df => ?_⟩
  --> f : ℝ → ℝ;  df : Deg (↑degree) f
  --> ⊢ f z = ∑ l ∈ Finset.range (degree + 1), (fun l => (z - edge d c) ^ l * (edge d (c + 1) - z) ^ (degree - l)) l * …
  obtain ⟨p, dp, e⟩ := df.sub (Deg.sum (n := degree) (by omega) (degree + 1) fun l hl =>
    ((((Deg.id.sub (.const (edge d c))).pow l).mul (((Deg.const (edge d (c + 1))).sub .id).pow (degree - l))).mul
      (.const (∑ k ∈ Finset.range (degree + 1), toBernstein d c l k * f (node k)))).mono (by simp; /-> l : ℕ;  hl : l < degree + 1  ⊢ ↑l + ↑(degree - l) ≤ ↑degree -/ omega))
  --> p : Polynomial ℝ;  dp : ↑p.natDegree ≤ max ↑degree ↑degree
  --> e : ∀ z ∈ Ioo 0 1, (fun z => f z - ∑ i ∈ Finset.range (degree + 1), (z - edge d c) ^ i * (edge d (c + 1) - z) ^ (degree - i) * ∑ k ∈ Finset.range (degree + 1), toBernstein d c i k * f (node k)) z = Polynomial.eval z p
  have : p = 0 := p.eq_zero_of_natDegree_lt_card_of_eval_eq_zero (f := fun j : Fin (degree + 1) => node j)
    (fun i j e => Fin.ext (by simpa [node] using e)) (fun j => by
      --> j : Fin (degree + 1)  ⊢ Polynomial.eval (node ↑j) p = 0
      rw [← e _ (node_mem j.2), sub_eq_zero]
      --> ⊢ f (node ↑j) = ∑ i ∈ Finset.range (degree + 1), (node ↑j - edge d c) ^ i * (edge d (c + 1) - node ↑j) ^ (degree - i) * ∑ k ∈ Finset.range (degree + 1), toBernstein d c i k * f (node k)
      trans ∑ k ∈ Finset.range (degree + 1), atNode d c k j * (f (node k) / atNode d c k k)
      --> ⊢ f (node ↑j) = ∑ k ∈ Finset.range (degree + 1), atNode d c k ↑j * (f (node k) / atNode d c k k)
      · rw [Finset.sum_eq_single_of_mem j.1 (Finset.mem_range.2 j.2), mul_div_cancel₀ _ (h c hc j j.2).1]
        --> ⊢ ∀ b ∈ Finset.range (degree + 1), b ≠ ↑j → atNode d c b ↑j * (f (node b) / atNode d c b b) = 0
        intro k hk ne; /-> k : ℕ;  hk : k ∈ Finset.range (degree + 1);  ne : k ≠ ↑j  ⊢ atNode d c k ↑j * (f (node k) / atNode d c k k) = 0 -/ rw [((h c hc k (Finset.mem_range.1 hk)).2 j j.2).resolve_left ne.symm, zero_mul]
      --> ⊢ ∑ k ∈ Finset.range (degree + 1), atNode d c k ↑j * (f (node k) / atNode d c k k) = …
      simp only [Finset.mul_sum, toBernstein]
      --> ⊢ … = ∑ i ∈ Finset.range (degree + 1), ∑ i_1 ∈ Finset.range (degree + 1), … * (lagrange d c i_1 (degree + 1) i / atNode d c i_1 i_1 * f (node i_1))
      rw [Finset.sum_comm]; refine Finset.sum_congr rfl fun k _ => ?_
      --> k : ℕ;  x✝ : k ∈ Finset.range (degree + 1)
      --> ⊢ … = ∑ x ∈ Finset.range (degree + 1), (node ↑j - edge d c) ^ x * (edge d (c + 1) - node ↑j) ^ (degree - x) * (lagrange d c k (degree + 1) x / atNode d c k k * f (node k))
      generalize atNode d c k k = t
      --> t : ℝ
      --> ⊢ atNode d c k ↑j * (f (node k) / t) = ∑ x ∈ Finset.range (degree + 1), … * (lagrange d c k (degree + 1) x / t * f (node k))
      rw [atNode, Finset.sum_mul]; exact Finset.sum_congr rfl fun l _ => by ring) (by simp only [Fintype.card_fin]; /-> ⊢ p.natDegree < degree + 1 -/ omega)
  exact sub_eq_zero.1 ((e z hz).trans (by simp [this]))

lemma charted_pos (G : GapFacts) {z} (hz : z < 2) {r t : ℝ} (hr : r ∈ Ioo 0 1) (ht : t ∈ Ioo 0 1) : Pos fun n => charted z n r t := by
  obtain ⟨c, hc, v, v0, ev⟩ := bernstein G zero_lt_two hr
  --> c : ℕ;  hc : c < cells 0;  v : ℕ → ℝ;  v0 : ∀ (l : ℕ), 0 ≤ v l
  --> ev : ∀ (f : ℝ → ℝ), Deg (↑degree) f → f r = ∑ l ∈ Finset.range (degree + 1), v l * ∑ k ∈ Finset.range (degree + 1), toBernstein 0 c l k * f (node k)
  obtain ⟨e, he, w, w0, ew⟩ := bernstein G one_lt_two ht
  --> e : ℕ;  he : e < cells 1;  w : ℕ → ℝ;  w0 : ∀ (l : ℕ), 0 ≤ w l
  --> ew : ∀ (f : ℝ → ℝ), Deg (↑degree) f → f t = ∑ l ∈ Finset.range (degree + 1), w l * ∑ k ∈ Finset.range (degree + 1), toBernstein 1 e l k * f (node k)
  have P {r t : ℝ} (hr : r ∈ Ioo 0 1) (ht : t ∈ Ioo 0 1) : 0 < r ∧ 0 < r * (if z = 0 then 1 else t) ∧ r * (if z = 0 then 1 else t) < 1 := by
    obtain ⟨a, b⟩ := hr; obtain ⟨c, d⟩ := ht
    --> hr : r✝ ∈ Ioo 0 1;  ht : t✝ ∈ Ioo 0 1;  hc : c✝ < cells 0
    --> ev : ∀ (f : ℝ → ℝ), Deg (↑degree) f → f r✝ = ∑ l ∈ Finset.range (degree + 1), v l * ∑ k ∈ Finset.range (degree + 1), toBernstein 0 c✝ l k * f (node k)
    --> a : 0 < r;  b : r < 1;  c : 0 < t;  d : t < 1
    refine ⟨a, ?_, ?_⟩ <;> split_ifs <;> nlinarith
  refine Pos.sum (s := Finset.range (degree + 1)) (fun l hl => ⟨w0 l, Pos.sum (s := Finset.range (degree + 1)) (fun k hk => ⟨v0 k,
    G.2.2.2.2.2.2 z hz c hc k (Finset.mem_range.1 hk) e he l (Finset.mem_range.1 hl)⟩) fun _ _ => rfl⟩) fun n hn => ?_
  --> n : ℕ;  hn : n < 16
  --> ⊢ charted z n r t = ∑ l ∈ Finset.range (degree + 1), w l * ∑ l_1 ∈ Finset.range (degree + 1), v l_1 * coefficient z c l_1 e l n
  rw [ew (charted z n r) (cleared_deg G (.inl rfl) (.const r) (p' := fun t => if z = 0 then 1 else t) (q' := fun t => if z = 0 then t else 1)
    (by have := Deg.id; split_ifs <;> deg) (by have := Deg.id; split_ifs <;> deg) (fun _ => rfl) (fun _ => rfl) (fun t ht => P hr ht) n hn)]
  --> ⊢ ∑ l ∈ Finset.range (degree + 1), w l * ∑ k ∈ Finset.range (degree + 1), toBernstein 1 e l k * charted z n r (node k) = …
  refine Finset.sum_congr rfl fun l _ => congrArg _ ?_
  --> l : ℕ;  x✝ : l ∈ Finset.range (degree + 1)
  --> ⊢ ∑ k ∈ Finset.range (degree + 1), toBernstein 1 e l k * charted z n r (node k) = ∑ l_1 ∈ Finset.range (degree + 1), v l_1 * coefficient z c l_1 e l n
  simp only [coefficient, Finset.mul_sum]
  --> ⊢ … = ∑ l_1 ∈ Finset.range (degree + 1), ∑ i ∈ Finset.range (degree + 1), v l_1 * (toBernstein 1 e l i * halfway z c l_1 n i)
  rw [Finset.sum_comm]; refine Finset.sum_congr rfl fun j hj => ?_
  --> j : ℕ;  hj : j ∈ Finset.range (degree + 1)
  --> ⊢ toBernstein 1 e l j * charted z n r (node j) = ∑ x ∈ Finset.range (degree + 1), v x * (toBernstein 1 e l j * halfway z c x n j)
  rw [ev (charted z n · (node j)) (cleared_deg G (.inr rfl) .id (.const _) (.const _) (fun _ => rfl) (fun _ => rfl)
    (fun r hr => P hr (node_mem (Finset.mem_range.1 hj))) n hn), Finset.mul_sum]
  --> ⊢ ∑ i ∈ Finset.range (degree + 1), toBernstein 1 e l j * (v i * ∑ k ∈ Finset.range (degree + 1), toBernstein 0 c i k * charted z n (node k) (node j)) = …
  exact Finset.sum_congr rfl fun k _ => mul_left_comm ..

lemma entry_pos (G : GapFacts) {p q : ℝ} (hp : p ∈ Ioo 0 1) (hq : q ∈ Ioo 0 1) (ne : p ≠ q) :
    Pos fun n => entry n ((1 + p ^ 2) / (1 - p ^ 2)) ((1 - q ^ 2) / (1 + q ^ 2)) (2 * p / (1 - p ^ 2)) (2 * q / (1 + q ^ 2)) := by
  obtain ⟨r, r0, h⟩ : ∃ r, 0 < r ∧ Pos fun n => cleared n r p q := by
    rcases ne.lt_or_gt with l | l
    --> l : p < q
    · exact ⟨q, hq.1, by simpa [charted, mul_div_cancel₀ _ hq.1.ne'] using charted_pos G one_lt_two hq ⟨div_pos hp.1 hq.1, (div_lt_one hq.1).2 l⟩⟩
    --> l : q < p
    · exact ⟨p, hp.1, by simpa [charted, mul_div_cancel₀ _ hp.1.ne'] using charted_pos G zero_lt_two hp ⟨div_pos hq.1 hp.1, (div_lt_one hp.1).2 l⟩⟩
  obtain ⟨_, _, _, _, _⟩ := factors_pos G (q := q) hp.1 hp.2
  --> left✝³ : 0 < 1 - p ^ 2;  left✝² : 0 < 1 - p ^ 2 + 2 * kx * p ^ 2;  left✝¹ : 0 < 1 + q ^ 2
  --> left✝ : 0 < 1 + q ^ 2 + 2 * ky * q ^ 2;  right✝ : 0 < denominator p q
  have nz (a) : 0 < rescale a r p := by unfold rescale; /-> ⊢ 0 < if a < 2 then 1 / r else if a = 2 then (1 - p ^ 2) * (1 / r) ^ 2 else 1 - p ^ 2 -/ split_ifs <;> positivity
  intro x
  --> x : ℕ → ℝ
  refine nonneg_of_mul_nonneg_right ((h fun a => x a / rescale (a % 4) r p).trans_eq ?_) (by unfold clearing; positivity : 0 < clearing p q)
  --> ⊢ ∑ i ∈ Finset.range 8, ∑ j ∈ Finset.range 8, x i / rescale (i % 4) r p * (fun a b => sgn a b * (fun n => cleared n r p q) (slot a b)) i j * (x j / rescale (j % 4) r p) = clearing p q * …
  simp only [Finset.mul_sum]
  --> ⊢ ∑ x_1 ∈ Finset.range 8, ∑ x_2 ∈ Finset.range 8, x x_1 / rescale (x_1 % 4) r p * (sgn x_1 x_2 * cleared (slot x_1 x_2) r p q) * (x x_2 / rescale (x_2 % 4) r p) = ∑ x_1 ∈ Finset.range 8, ∑ i ∈ Finset.range 8, clearing p q * (x x_1 * (sgn x_1 i * entry (slot x_1 i) ((1 + p ^ 2) / (1 - p ^ 2)) ((1 - q ^ 2) / (1 + q ^ 2)) (2 * p / (1 - p ^ 2)) (2 * q / (1 + q ^ 2))) * x i)
  refine Finset.sum_congr rfl fun a _ => Finset.sum_congr rfl fun b _ => ?_
  --> a : ℕ;  x✝¹ : a ∈ Finset.range 8;  b : ℕ;  x✝ : b ∈ Finset.range 8
  --> ⊢ x a / rescale (a % 4) r p * (sgn a b * cleared (slot a b) r p q) * (x b / rescale (b % 4) r p) = clearing p q * (x a * (sgn a b * entry (slot a b) ((1 + p ^ 2) / (1 - p ^ 2)) ((1 - q ^ 2) / (1 + q ^ 2)) (2 * p / (1 - p ^ 2)) (2 * q / (1 + q ^ 2))) * x b)
  have := nz (a % 4); have := nz (b % 4)
  --> this✝ : 0 < rescale (a % 4) r p;  this : 0 < rescale (b % 4) r p
  have : slot a b / 4 = a % 4 ∧ slot a b % 4 = b % 4 ∨ slot a b / 4 = b % 4 ∧ slot a b % 4 = a % 4 := by unfold slot; split_ifs <;> omega
  rcases this with e | e <;> rw [cleared, e.1, e.2] <;> field_simp

lemma ae_pos (G : GapFacts) : ∀ᵐ p : ℝ × ℝ, p ∈ quad → Pos fun n => entry n (cosh p.1) (cos p.2) (sinh p.1) (sin p.2) := by
  have : ∀ᵐ p : ℝ × ℝ, p.2 ≠ arccos (cosh p.1)⁻¹ :=
    (Measure.ae_prod_iff_ae_ae (measurableSet_eq_fun (by fun_prop) (by fun_prop)).compl).2 (ae_of_all _ fun a => volume.ae_ne (arccos (cosh a)⁻¹))
  filter_upwards [this] with ⟨a, b⟩ ne h
  --> a b : ℝ;  ne : (a, b).2 ≠ arccos (cosh (a, b).1)⁻¹;  h : (a, b) ∈ quad
  --> ⊢ Pos fun n => entry n (cosh (a, b).1) (cos (a, b).2) (sinh (a, b).1) (sin (a, b).2)
  obtain ⟨h1, h2, h3, h4, h5⟩ := quad_pos h
  --> h1 : 0 < sinh (a, b).1;  h2 : 0 < sin (a, b).2;  h3 : 1 < cosh (a, b).1;  h4 : 0 < cos (a, b).2
  --> h5 : cos (a, b).2 < 1
  dsimp only at *
  --> ne : b ≠ arccos (cosh a)⁻¹;  h1 : 0 < sinh a;  h2 : 0 < sin b;  h3 : 1 < cosh a;  h4 : 0 < cos b
  --> h5 : cos b < 1  ⊢ Pos fun n => entry n (cosh a) (cos b) (sinh a) (sin b)
  have p2 : (sinh a / (cosh a + 1)) ^ 2 = (cosh a - 1) / (cosh a + 1) := by rw [div_pow, sinh_sq]; field_simp; /-> ⊢ cosh a ^ 2 - 1 = (cosh a + 1) * (cosh a - 1) -/ ring
  have q2 : (sin b / (cos b + 1)) ^ 2 = (1 - cos b) / (cos b + 1) := by rw [div_pow, sin_sq]; field_simp; /-> ⊢ 1 - cos b ^ 2 = (cos b + 1) * (1 - cos b) -/ ring
  have := entry_pos G (p := sinh a / (cosh a + 1)) (q := sin b / (cos b + 1))
    ⟨by positivity, (div_lt_one (by positivity)).2 (by linarith [sinh_lt_cosh a])⟩
    ⟨by positivity, (div_lt_one (by positivity)).2 (by linarith [sin_le_one b])⟩ fun e => ne (by
      --> e : sinh a / (cosh a + 1) = sin b / (cos b + 1)  ⊢ b = arccos (cosh a)⁻¹
      rw [e, q2, div_eq_div_iff (by positivity) (by positivity)] at p2
      --> p2 : (1 - cos b) * (cosh a + 1) = (cosh a - 1) * (cos b + 1)
      rw [inv_eq_of_mul_eq_one_right (by linarith : cosh a * cos b = 1), arccos_cos h.2.1.le (by linarith [h.2.2, pi_pos])])
  --> this : Pos fun n => entry n ((1 + (sinh a / (cosh a + 1)) ^ 2) / (1 - (sinh a / (cosh a + 1)) ^ 2)) ((1 - (sin b / (cos b + 1)) ^ 2) / (1 + (sin b / (cos b + 1)) ^ 2)) (2 * (sinh a / (cosh a + 1)) / (1 - (sinh a / (cosh a + 1)) ^ 2)) (2 * (sin b / (cos b + 1)) / (1 + (sin b / (cos b + 1)) ^ 2))
  rw [p2, q2] at this
  --> this : Pos fun n => entry n ((1 + (cosh a - 1) / (cosh a + 1)) / (1 - (cosh a - 1) / (cosh a + 1))) ((1 - (1 - cos b) / (cos b + 1)) / (1 + (1 - cos b) / (cos b + 1))) (2 * (sinh a / (cosh a + 1)) / (1 - (cosh a - 1) / (cosh a + 1))) (2 * (sin b / (cos b + 1)) / (1 + (1 - cos b) / (cos b + 1)))
  convert this using 3 <;> field_simp <;> ring
end

/-! ## The spectral gap -/
section
open Numerics
def along (v : P3) (F : P3 → ℍ) (p : P3) : ℍ := fderiv ℝ F p v
abbrev p1 := along ((1, 0), 0)
abbrev p2 := along ((0, 1), 0)
abbrev p3 := along ((0, 0), 1)
abbrev Sm (F : P3 → ℍ) : Prop := ContDiff ℝ (⊤ : ℕ∞) F
/-- The spinor in the frame that rotates with the azimuth. -/
def rot (F : P3 → ℍ) (p : P3) : ℍ := (cos (p.2 / 2) • qv 1 0 0 0 - sin (p.2 / 2) • qk) * F p
section
variable {F : P3 → ℍ}
lemma sm_along (h : Sm F) (v) : Sm (along v F) := (h.fderiv_right (by simp)).clm_apply contDiff_const
lemma along_comm (h : Sm F) (v w) : along v (along w F) = along w (along v F) := by
  funext p
  --> p : P3  ⊢ along v (along w F) p = along w (along v F) p
  have d := ((h.fderiv_right (m := 1) (by norm_cast)).differentiable one_ne_zero p)
  --> d : DifferentiableAt ℝ (fderiv ℝ F) p
  unfold along
  --> ⊢ (fderiv ℝ (fun p => (fderiv ℝ F p) w) p) v = (fderiv ℝ (fun p => (fderiv ℝ F p) v) p) w
  rw [fderiv_clm_apply d (differentiableAt_const _), fderiv_clm_apply d (differentiableAt_const _)]
  --> ⊢ (fderiv ℝ F p ∘SL fderiv ℝ (fun x => w) p + (fderiv ℝ (fderiv ℝ F) p).flip w) v = (fderiv ℝ F p ∘SL fderiv ℝ (fun x => v) p + (fderiv ℝ (fderiv ℝ F) p).flip v) w
  simpa using h.contDiffAt.isSymmSndFDerivAt (by simp; norm_cast) v w
lemma sm_d (h : Sm F) : D1 F (p1 F) ∧ D2 F (p2 F) ∧ D3 F (p3 F) :=
  have d (p) := (h.differentiable (by simp) p).hasFDerivAt
  ⟨fun a b c => (d _).comp_hasDerivAt a (((hasDerivAt_id a).prodMk (hasDerivAt_const _ b)).prodMk (hasDerivAt_const _ c)),
   fun a b c => (d _).comp_hasDerivAt b (((hasDerivAt_const _ a).prodMk (hasDerivAt_id b)).prodMk (hasDerivAt_const _ c)),
   fun a b c => (d _).comp_hasDerivAt c ((hasDerivAt_const _ (a, b)).prodMk (hasDerivAt_id c))⟩
lemma rot_d (h : Sm F) : Continuous (rot F) ∧ D1 (rot F) (rot (p1 F)) ∧ D2 (rot F) (rot (p2 F)) ∧
    D3 (rot F) fun p => rot (p3 F) p - qv 0 0 0 (1 / 2) * rot F p := by
  obtain ⟨d1, d2, d3⟩ := sm_d h
  --> d1 : D1 F (p1 F);  d2 : D2 F (p2 F);  d3 : D3 F (p3 F)
  refine ⟨Continuous.mul (by fun_prop) h.continuous, fun a b c => (d1 a b c).const_mul (cos (c / 2) • qv 1 0 0 0 - sin (c / 2) • qk),
    fun a b c => (d2 a b c).const_mul (cos (c / 2) • qv 1 0 0 0 - sin (c / 2) • qk), fun a b c => ?_⟩
  --> a b c : ℝ
  --> ⊢ HasDerivAt (fun c => rot F ((a, b), c)) ((fun p => rot (p3 F) p - qv 0 0 0 (1 / 2) * rot F p) ((a, b), c)) c
  have := (hasDerivAt_id' c).div_const 2
  --> this : HasDerivAt (fun x => x / 2) (1 / 2) c
  refine (((this.cos.smul_const (qv 1 0 0 0)).fun_sub (this.sin.smul_const qk)).fun_mul (d3 a b c)).congr_deriv ?_
  --> ⊢ ((-sin (c / 2) * (1 / 2)) • qv 1 0 0 0 - (cos (c / 2) * (1 / 2)) • qk) * F ((a, b), c) + (cos (c / 2) • qv 1 0 0 0 - sin (c / 2) • qk) * p3 F ((a, b), c) = … ((a, b), c)
  unfold rot; /-> ⊢ … = (fun p => (cos (p.2 / 2) • qv 1 0 0 0 - sin (p.2 / 2) • qk) * p3 F p - qv 0 0 0 (1 / 2) * ((cos (p.2 / 2) • qv 1 0 0 0 - sin (p.2 / 2) • qk) * F p)) ((a, b), c) -/ ext <;> qsimp <;> ring
lemma rot_norm (F p) : ‖rot F p‖ = ‖F p‖ := by
  rw [← sq_eq_sq₀ (norm_nonneg _) (norm_nonneg _), rot, norm_mul, mul_pow, qnorm]; /-> ⊢ ((cos (p.2 / 2) • qv 1 0 0 0 - sin (p.2 / 2) • qk).re ^ 2 + (cos (p.2 / 2) • qv 1 0 0 0 - sin (p.2 / 2) • qk).imI ^ 2 + (cos (p.2 / 2) • qv 1 0 0 0 - sin (p.2 / 2) • qk).imJ ^ 2 + (cos (p.2 / 2) • qv 1 0 0 0 - sin (p.2 / 2) • qk).imK ^ 2) * ‖F p‖ ^ 2 = ‖F p‖ ^ 2 -/ simp
end

lemma frame {f} (t : Test f) (a b c : ℝ) : ∃ t : ℍ, rot (p3 (f ∘ prol)) ((a, b), c) = (sinh a * sin b) • (qk * t) ∧
    (sinh a ^ 2 + sin b ^ 2) * ‖Dir f (prol ((a, b), c))‖ ^ 2 =
      ‖rot (p1 (f ∘ prol)) ((a, b), c) - qj * rot (p2 (f ∘ prol)) ((a, b), c) + qv (cosh a * sin b) 0 (-(cos b * sinh a)) 0 * t‖ ^ 2 := by
  obtain ⟨d1, d2, d3⟩ := sm_d (t.sm.comp prol_smooth)
  --> d1 : D1 (f ∘ prol) (p1 (f ∘ prol));  d2 : D2 (f ∘ prol) (p2 (f ∘ prol))
  --> d3 : D3 (f ∘ prol) (p3 (f ∘ prol))
  have ch {x y z : ℝ → ℝ} {x' y' z' u} (dx : HasDerivAt x x' u) (dy : HasDerivAt y y' u) (dz : HasDerivAt z z' u) :
      HasDerivAt (fun u => f (vec (x u) (y u) (z u))) (fderiv ℝ f (vec (x u) (y u) (z u)) (vec x' y' z')) u :=
    (t.diff _).comp_hasDerivAt u (((dx.smul_const _).add (dy.smul_const _)).add (dz.smul_const _))
  have e1 : _ = fderiv ℝ f (prol ((a, b), c)) _ := (d1 a b c).unique (ch (((hasDerivAt_sinh a).mul_const (sin b)).mul_const (cos c))
    (((hasDerivAt_sinh a).mul_const (sin b)).mul_const (sin c)) ((hasDerivAt_cosh a).mul_const (cos b)))
  --> e1 : p1 (f ∘ prol) ((a, b), c) = (fderiv ℝ f (prol ((a, b), c))) (vec (cosh a * sin b * cos c) (cosh a * sin b * sin c) (sinh a * cos b))
  have e2 : _ = fderiv ℝ f (prol ((a, b), c)) _ := (d2 a b c).unique (ch (((hasDerivAt_sin b).const_mul (sinh a)).mul_const (cos c))
    (((hasDerivAt_sin b).const_mul (sinh a)).mul_const (sin c)) ((hasDerivAt_cos b).const_mul (cosh a)))
  --> e2 : p2 (f ∘ prol) ((a, b), c) = (fderiv ℝ f (prol ((a, b), c))) (vec (sinh a * cos b * cos c) (sinh a * cos b * sin c) (cosh a * -sin b))
  have e3 : _ = fderiv ℝ f (prol ((a, b), c)) _ := (d3 a b c).unique (ch ((hasDerivAt_cos c).const_mul (sinh a * sin b))
    ((hasDerivAt_sin c).const_mul (sinh a * sin b)) (hasDerivAt_const c (cosh a * cos b)))
  --> e3 : p3 (f ∘ prol) ((a, b), c) = (fderiv ℝ f (prol ((a, b), c))) (vec (sinh a * sin b * -sin c) (sinh a * sin b * cos c) 0)
  simp only [rot, e1, e2, e3, Dir, slash, vec, map_add, map_smul]
  generalize fderiv ℝ f (prol ((a, b), c)) = L
  --> L : Space →L[ℝ] ℍ  ⊢ (long)
  generalize L (ee 0) = X; generalize L (ee 1) = Y; generalize L (ee 2) = Z
  --> X Y Z : ℍ  ⊢ (long)
  have n := rot_norm (fun _ => qi * X + qj * Y + qk * Z) ((a, b), c)
  --> n : ‖rot (fun x => qi * X + qj * Y + qk * Z) ((a, b), c)‖ = ‖qi * X + qj * Y + qk * Z‖  ⊢ (long)
  simp only [rot] at n
  --> n : ‖(cos (c / 2) • qv 1 0 0 0 - sin (c / 2) • qk) * (qi * X + qj * Y + qk * Z)‖ = ‖qi * X + qj * Y + qk * Z‖
  --> ⊢ (long)
  have h1 := cos_sub c (c / 2)
  --> h1 : cos (c - c / 2) = cos c * cos (c / 2) + sin c * sin (c / 2)  ⊢ (long)
  have h2 := sin_sub c (c / 2)
  --> h2 : sin (c - c / 2) = sin c * cos (c / 2) - cos c * sin (c / 2)  ⊢ (long)
  rw [sub_half] at h1 h2
  --> h1 : cos (c / 2) = cos c * cos (c / 2) + sin c * sin (c / 2)
  --> h2 : sin (c / 2) = sin c * cos (c / 2) - cos c * sin (c / 2)  ⊢ (long)
  obtain ⟨R, hR⟩ : ∃ R, cos (c / 2) • qv 1 0 0 0 - sin (c / 2) • qk = R := ⟨_, rfl⟩
  have r1 : R * qi = (cos c • qi - sin c • qj) * R := by subst hR; /-> ⊢ (cos (c / 2) • qv 1 0 0 0 - sin (c / 2) • qk) * qi = (cos c • qi - sin c • qj) * (cos (c / 2) • qv 1 0 0 0 - sin (c / 2) • qk) -/ ext <;> qsimp <;> linarith
  have r2 : R * qj = (sin c • qi + cos c • qj) * R := by subst hR; /-> r1 : (cos (c / 2) • qv 1 0 0 0 - sin (c / 2) • qk) * qi = (cos c • qi - sin c • qj) * (cos (c / 2) • qv 1 0 0 0 - sin (c / 2) • qk)  ⊢ (cos (c / 2) • qv 1 0 0 0 - sin (c / 2) • qk) * qj = (sin c • qi + cos c • qj) * (cos (c / 2) • qv 1 0 0 0 - sin (c / 2) • qk) -/ ext <;> qsimp <;> linarith
  have r3 : R * qk = qk * R := by subst hR; /-> r1 : (cos (c / 2) • qv 1 0 0 0 - sin (c / 2) • qk) * qi = (cos c • qi - sin c • qj) * (cos (c / 2) • qv 1 0 0 0 - sin (c / 2) • qk);  r2 : (cos (c / 2) • qv 1 0 0 0 - sin (c / 2) • qk) * qj = (sin c • qi + cos c • qj) * (cos (c / 2) • qv 1 0 0 0 - sin (c / 2) • qk)  ⊢ (cos (c / 2) • qv 1 0 0 0 - sin (c / 2) • qk) * qk = qk * (cos (c / 2) • qv 1 0 0 0 - sin (c / 2) • qk) -/ ext <;> qsimp <;> linarith
  rw [← n, hR, show sinh a ^ 2 + sin b ^ 2 = (cosh a * sin b) ^ 2 + (cos b * sinh a) ^ 2 by simp only [mul_pow, sinh_sq, sin_sq]; /-> ⊢ cosh a ^ 2 - 1 + (1 - cos b ^ 2) = cosh a ^ 2 * (1 - cos b ^ 2) + cos b ^ 2 * (cosh a ^ 2 - 1) -/ ring]
  --> ⊢ ∃ t, R * ((sinh a * sin b * -sin c) • X + (sinh a * sin b * cos c) • Y + 0 • Z) = (sinh a * sin b) • (qk * t) ∧ ((cosh a * sin b) ^ 2 + (cos b * sinh a) ^ 2) * ‖R * (qi * X + qj * Y + qk * Z)‖ ^ 2 = ‖R * ((cosh a * sin b * cos c) • X + (cosh a * sin b * sin c) • Y + (sinh a * cos b) • Z) - qj * (R * ((sinh a * cos b * cos c) • X + (sinh a * cos b * sin c) • Y + (cosh a * -sin b) • Z)) + …‖ ^ 2
  simp only [mul_add R, mul_smul_comm _ R, ← mul_assoc R, r1, r2, r3, mul_assoc _ R]
  generalize R * X = X; generalize R * Y = Y; generalize R * Z = Z
  --> n : ‖… * (qi * X✝ + qj * Y✝ + qk * Z✝)‖ = ‖qi * X✝ + qj * Y✝ + qk * Z✝‖
  --> ⊢ ∃ t, … + 0 • Z = (sinh a * sin b) • (qk * t) ∧ … * ‖(cos c • qi - sin c • qj) * X + (sin c • qi + cos c • qj) * Y + qk * Z‖ ^ 2 = ‖… + (sinh a * cos b) • Z - qj * … + …‖ ^ 2
  exact ⟨qk * (sin c • X - cos c • Y), by ext <;> qsimp <;> ring, by qsimp; ring⟩

/-- The Hermitian form with entries `E`, in which `qj` is the imaginary unit. -/
def form (E : ℕ → ℝ) (p q t u : ℍ) : ℝ :=
  E 0 * ‖p‖ ^ 2 + E 5 * ‖q‖ ^ 2 + E 10 * ‖t‖ ^ 2 + E 15 * ‖u‖ ^ 2 + 2 * (⟪p, qv (E 4) 0 (E 1) 0 * q⟫ + ⟪p, qv (E 8) 0 (E 2) 0 * t⟫ +
    ⟪p, qv (E 12) 0 (E 3) 0 * u⟫ + ⟪q, qv (E 9) 0 (E 6) 0 * t⟫ + ⟪q, qv (E 13) 0 (E 7) 0 * u⟫ + ⟪t, qv (E 14) 0 (E 11) 0 * u⟫)
lemma Pos.form {E} (h : Pos E) (p q t u : ℍ) : 0 ≤ form E p q t u := by
  refine (add_nonneg (h fun i => [p.re, q.re, t.re, u.re, p.imJ, q.imJ, t.imJ, u.imJ].getD i 0)
    (h fun i => [p.imK, q.imK, t.imK, u.imK, p.imI, q.imI, t.imI, u.imI].getD i 0)).trans_eq ?_
  unfold TwoCentre.form; qsimp
  simp only [Finset.sum_range_succ]; simp [sgn, slot]; ring

def m1 (a : ℝ) : ℝ := sinh a * (cx (cosh a) * vx (cosh a) ^ 4)
def k1 (a : ℝ) : ℝ := sinh a * (1 / (5 * kx) * cx (cosh a) * vx (cosh a) ^ 2 * (1 / (cosh a + 1)))
def m2 (b : ℝ) : ℝ := sin b * vy (cos b) ^ 2
def k2 (b : ℝ) : ℝ := sin b * (1 / (2 * (1 + ky)) * (cos b + dirichlet * (1 + ky * (1 - cos b))) * (1 / (|cos b| + 1)))
variable (G : GapFacts)
include G
lemma den_x (a) : 0 < 1 + kx * (cosh a - 1) := by nlinarith [one_le_cosh a, G.1]
lemma den_y (b) : 0 < 1 + ky * (1 - cos b) := by nlinarith [cos_le_one b, G.2.1]
lemma d_vx (a) : HasDerivAt (fun a => vx (cosh a)) (-(kx * vx (cosh a) ^ 2 * sinh a)) a :=
  ((hasDerivAt_const a 1).fun_div ((((hasDerivAt_cosh a).sub_const 1).const_mul kx).const_add 1) (den_x G a).ne').congr_deriv
    (by have := den_x G a; unfold vx; field_simp; /-> this : 0 < 1 + kx * (cosh a - 1)  ⊢ 0 * (1 + kx * (cosh a - 1)) - kx * sinh a = -(kx * sinh a) -/ ring)
lemma d_vy (b) : HasDerivAt (fun b => vy (cos b)) (-(ky * vy (cos b) ^ 2 * sin b)) b :=
  ((hasDerivAt_const b 1).fun_div ((((hasDerivAt_cos b).const_sub 1).const_mul ky).const_add 1) (den_y G b).ne').congr_deriv
    (by have := den_y G b; unfold vy; field_simp; /-> this : 0 < 1 + ky * (1 - cos b)  ⊢ 0 * (1 + ky * (1 - cos b)) - ky * sin b = -(ky * sin b) -/ ring)
lemma d_cx (a) : HasDerivAt (fun a => cx (cosh a)) (kx * vx (cosh a) ^ 2 * sinh a) a :=
  ((((hasDerivAt_cosh a).sub_const 1).const_mul kx).fun_mul (d_vx G a)).congr_deriv (by have := den_x G a; unfold vx; field_simp; /-> this : 0 < 1 + kx * (cosh a - 1)  ⊢ kx * sinh a * (1 + kx * (cosh a - 1) + -(kx * (cosh a - 1))) = kx * sinh a -/ ring)
lemma d_cy (b) : HasDerivAt (fun b => cy (cos b)) ((1 + ky) * vy (cos b) ^ 2 * sin b) b :=
  ((((hasDerivAt_cos b).const_sub 1).const_mul (1 + ky)).fun_mul (d_vy G b)).congr_deriv (by have := den_y G b; unfold vy; field_simp; /-> this : 0 < 1 + ky * (1 - cos b)  ⊢ (1 + ky) * sin b * (1 + ky * (1 - cos b) + -(ky * (1 - cos b))) = (1 + ky) * sin b -/ ring)
lemma d_Ux (k a b) : HasDerivAt (fun a => U k (cosh a) (cos b)) (sinh a * Ux k (cosh a) (cos b)) a := by
  simp only [U, Ux]
  --> ⊢ HasDerivAt (fun a => ∑ i ∈ Finset.range terms, (∑ j ∈ Finset.range terms, multiplier k i j * cy (cos b) ^ j) * cx (cosh a) ^ i) (sinh a * ((∑ i ∈ Finset.range terms, (∑ j ∈ Finset.range terms, multiplier k i j * cy (cos b) ^ j) * (↑i * cx (cosh a) ^ (i - 1))) * (kx * vx (cosh a) ^ 2))) a
  refine (HasDerivAt.fun_sum fun i _ => ((d_cx G a).fun_pow i).const_mul _).congr_deriv ?_
  --> ⊢ ∑ i ∈ Finset.range terms, … * (↑i * cx (cosh a) ^ (i - 1) * (kx * vx (cosh a) ^ 2 * sinh a)) = sinh a * …
  rw [Finset.sum_mul, Finset.mul_sum]; /-> ⊢ … = ∑ i ∈ Finset.range terms, sinh a * (… * (kx * vx (cosh a) ^ 2)) -/ exact Finset.sum_congr rfl fun _ _ => by ring
lemma d_Uy (k a b) : HasDerivAt (fun b => U k (cosh a) (cos b)) (sin b * Uy k (cosh a) (cos b)) b := by
  simp only [U, Uy]
  --> ⊢ HasDerivAt (fun b => ∑ i ∈ Finset.range terms, (∑ j ∈ Finset.range terms, multiplier k i j * cy (cos b) ^ j) * cx (cosh a) ^ i) (sin b * ((∑ i ∈ Finset.range terms, (∑ j ∈ Finset.range terms, multiplier k i j * (↑j * cy (cos b) ^ (j - 1))) * cx (cosh a) ^ i) * ((1 + ky) * vy (cos b) ^ 2))) b
  refine (HasDerivAt.fun_sum fun i _ => (HasDerivAt.fun_sum fun j _ => ((d_cy G b).fun_pow j).const_mul _).mul_const _).congr_deriv ?_
  --> ⊢ ∑ i ∈ Finset.range terms, (∑ i_1 ∈ Finset.range terms, multiplier k i i_1 * (↑i_1 * cy (cos b) ^ (i_1 - 1) * ((1 + ky) * vy (cos b) ^ 2 * sin b))) * cx (cosh a) ^ i = sin b * …
  simp only [Finset.sum_mul, Finset.mul_sum]; /-> ⊢ ∑ x ∈ Finset.range terms, ∑ i ∈ Finset.range terms, multiplier k x i * (↑i * cy (cos b) ^ (i - 1) * ((1 + ky) * vy (cos b) ^ 2 * sin b)) * cx (cosh a) ^ x = ∑ x ∈ Finset.range terms, ∑ i ∈ Finset.range terms, sin b * (multiplier k x i * (↑i * cy (cos b) ^ (i - 1)) * cx (cosh a) ^ x * ((1 + ky) * vy (cos b) ^ 2)) -/ exact Finset.sum_congr rfl fun _ _ => Finset.sum_congr rfl fun _ _ => by ring
lemma conts : (Continuous fun a => vx (cosh a)) ∧ (Continuous fun a => cx (cosh a)) ∧ (Continuous fun b => vy (cos b)) ∧ Continuous fun b => cy (cos b) := by
  simp only [continuous_iff_continuousAt]
  --> ⊢ (∀ (x : ℝ), ContinuousAt (fun a => vx (cosh a)) x) ∧ (∀ (x : ℝ), ContinuousAt (fun a => cx (cosh a)) x) ∧ (∀ (x : ℝ), ContinuousAt (fun b => vy (cos b)) x) ∧ ∀ (x : ℝ), ContinuousAt (fun b => cy (cos b)) x
  exact ⟨fun a => (d_vx G a).continuousAt, fun a => (d_cx G a).continuousAt, fun a => (d_vy G a).continuousAt, fun a => (d_cy G a).continuousAt⟩

lemma hardy1 : ∃ z, ∀ M, z ≤ M → Hardy m1 k1 M z := by
  have k := G.1
  --> k : 0 < kx
  have z : 1 < 1 + 2 / (3 * kx) := lt_add_of_pos_right _ (by positivity)
  obtain ⟨c1, c2, _⟩ := conts G
  --> c1 : Continuous fun a => vx (cosh a);  c2 : Continuous fun a => cx (cosh a)
  --> right✝ : (Continuous fun b => vy (cos b)) ∧ Continuous fun b => cy (cos b)
  refine ⟨arcosh (1 + 2 / (3 * kx)), fun M hM => hardy (K := fun a => cx (cosh a) ^ 2 * vx (cosh a) ^ 3)
    (continuous_sinh.mul (c2.mul (c1.pow 4))) (continuous_sinh.mul (((c2.const_mul _).mul (c1.pow 2)).mul (by fun_prop (disch := intro; /-> M : ℝ;  hM : arcosh (1 + 2 / (3 * kx)) ≤ M;  x✝ : ℝ  ⊢ cosh x✝ + 1 ≠ 0 -/ positivity))))
    (arcosh_pos z) hM (fun a => (((d_cx G a).const_mul 5).sub_const 2).const_mul kx)
    (fun a => (((d_cx G a).fun_pow 2).fun_mul ((d_vx G a).fun_pow 3)).congr_deriv ?_) ?_ (by simp [cx]) (fun a h => ?_) fun a h => ?_⟩
  --> M : ℝ;  hM : arcosh (1 + 2 / (3 * kx)) ≤ M;  a : ℝ
  --> ⊢ ↑2 * cx (cosh a) ^ (2 - 1) * (kx * vx (cosh a) ^ 2 * sinh a) * vx (cosh a) ^ 3 + cx (cosh a) ^ 2 * (↑3 * vx (cosh a) ^ (3 - 1) * -(kx * vx (cosh a) ^ 2 * sinh a)) = -(m1 a * (kx * (5 * cx (cosh a) - 2)))
  · have := den_x G a; norm_num [m1, cx, vx]; field_simp; /-> this : 0 < 1 + kx * (cosh a - 1)  ⊢ (cosh a - 1) * sinh a * (2 + -(kx * (cosh a - 1) * 3)) = -((cosh a - 1) * sinh a * (kx * (cosh a - 1) * 5 - 2 * (1 + kx * (cosh a - 1)))) -/ ring
  --> M : ℝ;  hM : arcosh (1 + 2 / (3 * kx)) ≤ M
  --> ⊢ kx * (5 * cx (cosh (arcosh (1 + 2 / (3 * kx)))) - 2) = 0
  · simp only [cosh_arcosh z.le, cx, vx]; field_simp; /-> ⊢ kx * (5 * (kx * 3 + 2 - kx * 3) / (3 + (kx * 3 + 2 - kx * 3)) - 2) = 0 -/ ring
  --> M : ℝ;  hM : arcosh (1 + 2 / (3 * kx)) ≤ M;  a : ℝ;  h : a ∈ Icc 0 M  ⊢ 0 ≤ m1 a ∧ 0 ≤ k1 a
  · have := sinh_nonneg_iff.2 h.1; have := sub_nonneg.2 (one_le_cosh a)
    --> this✝ : 0 ≤ sinh a;  this : 0 ≤ cosh a - 1
    unfold m1 k1 cx vx; /-> ⊢ 0 ≤ sinh a * (kx * (cosh a - 1) * (1 / (1 + kx * (cosh a - 1))) * (1 / (1 + kx * (cosh a - 1))) ^ 4) ∧ 0 ≤ sinh a * (1 / (5 * kx) * (kx * (cosh a - 1) * (1 / (1 + kx * (cosh a - 1)))) * (1 / (1 + kx * (cosh a - 1))) ^ 2 * (1 / (cosh a + 1))) -/ constructor <;> positivity
  --> M : ℝ;  hM : arcosh (1 + 2 / (3 * kx)) ≤ M;  a : ℝ;  h : a ∈ Ioc 0 M
  --> ⊢ 0 < m1 a ∧ 0 < kx * (5 * (kx * vx (cosh a) ^ 2 * sinh a)) ∧ cx (cosh a) ^ 2 * vx (cosh a) ^ 3 = k1 a * (kx * (5 * (kx * vx (cosh a) ^ 2 * sinh a)))
  · have := sinh_pos_iff.2 h.1; have := sub_pos.2 (one_lt_cosh.2 h.1.ne')
    --> this✝ : 0 < sinh a;  this : 0 < cosh a - 1
    unfold m1 k1 cx vx; refine ⟨by positivity, by positivity, ?_⟩
    --> ⊢ (kx * (cosh a - 1) * (1 / (1 + kx * (cosh a - 1)))) ^ 2 * (1 / (1 + kx * (cosh a - 1))) ^ 3 = sinh a * (1 / (5 * kx) * (kx * (cosh a - 1) * (1 / (1 + kx * (cosh a - 1)))) * (1 / (1 + kx * (cosh a - 1))) ^ 2 * (1 / (cosh a + 1))) * (kx * (5 * (kx * (1 / (1 + kx * (cosh a - 1))) ^ 2 * sinh a)))
    field_simp; rw [sinh_sq]; /-> ⊢ (cosh a - 1) * (cosh a + 1) = cosh a ^ 2 - 1 -/ ring
lemma hardy2 : ∃ z, Hardy m2 k2 (π / 2) z ∧ (dirichlet = 1 → z = π / 2) := by
  have k := G.2.1
  --> k : 0 ≤ ky
  obtain ⟨_, _, c1, c2⟩ := conts G
  --> left✝¹ : Continuous fun a => vx (cosh a);  left✝ : Continuous fun a => cx (cosh a)
  --> c1 : Continuous fun b => vy (cos b);  c2 : Continuous fun b => cy (cos b)
  have y1 : cy (cos (π / 2)) = 1 := by simp [cy, vy]; /-> ⊢ (1 + ky) * (1 + ky)⁻¹ = 1 -/ field_simp
  obtain ⟨z, z0, z1, hz, d⟩ : ∃ z, 0 < z ∧ z ≤ π / 2 ∧ 2 * cy (cos z) = 1 + dirichlet ∧ (dirichlet = 1 → z = π / 2) := by
    rcases (by decide : dirichlet = 0 ∨ dirichlet = 1) with e | e
    --> e : dirichlet = 0
    · obtain ⟨z, a, b⟩ := intermediate_value_Ioo pi_div_two_pos.le c2.continuousOn (a := 0) (show 1 / 2 ∈ Ioo (cy (cos 0)) (cy (cos (π / 2))) by
        rw [y1]; /-> ⊢ 1 / 2 ∈ Ioo (cy (cos 0)) 1 -/ norm_num [cy])
      --> z : ℝ;  a : z ∈ Ioo 0 (π / 2);  b : (fun b => cy (cos b)) z = 1 / 2
      exact ⟨z, a.1, a.2.le, by simp only at b; simp [b, e], by simp [e]⟩
    --> e : dirichlet = 1
    · exact ⟨π / 2, pi_div_two_pos, le_rfl, by rw [y1, e]; norm_num, fun _ => rfl⟩
  have I {b} (h : b ∈ Icc 0 (π / 2)) : 0 ≤ cos b := cos_nonneg_of_mem_Icc ⟨by linarith [h.1, pi_pos], h.2⟩
  refine ⟨z, hardy (K := fun b => cy (cos b) * (1 + dirichlet - cy (cos b))) (continuous_sin.mul (c1.pow 2))
    (by unfold k2; fun_prop (disch := intro; positivity)) z0 z1 (fun b => (((d_cy G b).const_mul 2).sub_const (1 + dirichlet : ℝ)).const_mul (1 + ky))
    (fun b => ((d_cy G b).fun_mul ((d_cy G b).const_sub _)).congr_deriv (by unfold m2; ring)) (by simp [hz]) (by simp [cy]) (fun b h => ?_) fun b h => ?_, d⟩
  --> b : ℝ;  h : b ∈ Icc 0 (π / 2)  ⊢ 0 ≤ m2 b ∧ 0 ≤ k2 b
  · have := I h; have := den_y G b; have := sin_nonneg_of_nonneg_of_le_pi h.1 (by linarith [h.2, pi_pos])
    --> this✝¹ : 0 ≤ cos b;  this✝ : 0 < 1 + ky * (1 - cos b);  this : 0 ≤ sin b
    unfold m2 k2; /-> ⊢ 0 ≤ sin b * vy (cos b) ^ 2 ∧ 0 ≤ sin b * (1 / (2 * (1 + ky)) * (cos b + ↑dirichlet * (1 + ky * (1 - cos b))) * (1 / (|cos b| + 1))) -/ constructor <;> positivity
  --> b : ℝ;  h : b ∈ Ioc 0 (π / 2)
  --> ⊢ 0 < m2 b ∧ 0 < (1 + ky) * (2 * ((1 + ky) * vy (cos b) ^ 2 * sin b)) ∧ cy (cos b) * (1 + ↑dirichlet - cy (cos b)) = k2 b * ((1 + ky) * (2 * ((1 + ky) * vy (cos b) ^ 2 * sin b)))
  · have c := I (Ioc_subset_Icc_self h); have := den_y G b; have := sin_pos_of_pos_of_lt_pi h.1 (by linarith [h.2, pi_pos])
    --> c : 0 ≤ cos b;  this✝ : 0 < 1 + ky * (1 - cos b);  this : 0 < sin b
    unfold m2 k2 cy vy; refine ⟨by positivity, by positivity, ?_⟩
    --> ⊢ (1 + ky) * (1 - cos b) * (1 / (1 + ky * (1 - cos b))) * (1 + ↑dirichlet - (1 + ky) * (1 - cos b) * (1 / (1 + ky * (1 - cos b)))) = sin b * (1 / (2 * (1 + ky)) * (cos b + ↑dirichlet * (1 + ky * (1 - cos b))) * (1 / (|cos b| + 1))) * ((1 + ky) * (2 * ((1 + ky) * (1 / (1 + ky * (1 - cos b))) ^ 2 * sin b)))
    rw [abs_of_nonneg c]; field_simp; rw [sin_sq]; /-> ⊢ (1 - cos b) * ((1 + ky * (1 - cos b)) * (1 + ↑dirichlet) - (1 + ky) * (1 - cos b)) * (cos b + 1) = (1 - cos b ^ 2) * (cos b + (1 + ky * (1 - cos b)) * ↑dirichlet) -/ ring

def tl (p : P3) : ℝ := tilt (cosh p.1.1) (cos p.1.2)
def tl1 (p : P3) : ℝ := gapData 4 * (kx * vx (cosh p.1.1) ^ 2 * sinh p.1.1)
def tl2 (p : P3) : ℝ := gapData 5 * ((1 + ky) * vy (cos p.1.2) ^ 2 * sin p.1.2)
lemma conts3 : (Continuous fun p : P3 => vx (cosh p.1.1)) ∧ (Continuous fun p : P3 => cx (cosh p.1.1)) ∧
    (Continuous fun p : P3 => vy (cos p.1.2)) ∧ Continuous fun p : P3 => cy (cos p.1.2) :=
  have ⟨a, b, c, d⟩ := conts G; ⟨a.fst'.fst', b.fst'.fst', c.snd'.fst', d.snd'.fst'⟩
macro "cont" : tactic => `(tactic| repeat' with_reducible first
  | exact continuous_const | assumption | apply Continuous.fun_add | apply Continuous.fun_sub | apply Continuous.fun_mul | apply Continuous.fun_pow
  | (apply continuous_finset_sum; intro _ _) | apply Continuous.inner)
lemma tl_cont : Continuous tl ∧ Continuous tl1 ∧ Continuous tl2 := by
  obtain ⟨_, _, _, _⟩ := conts3 G
  --> left✝² : Continuous fun p => vx (cosh p.1.1);  left✝¹ : Continuous fun p => cx (cosh p.1.1)
  --> left✝ : Continuous fun p => vy (cos p.1.2);  right✝ : Continuous fun p => cy (cos p.1.2)
  unfold tl tl1 tl2 tilt; /-> ⊢ (Continuous fun p => gapData 3 + gapData 4 * cx (cosh p.1.1) + gapData 5 * cy (cos p.1.2)) ∧ (Continuous fun p => gapData 4 * (kx * vx (cosh p.1.1) ^ 2 * sinh p.1.1)) ∧ Continuous fun p => gapData 5 * ((1 + ky) * vy (cos p.1.2) ^ 2 * sin p.1.2) -/ refine ⟨?_, ?_, ?_⟩ <;> cont <;> fun_prop

/-- On the box, the energy exceeds the Poincaré form by a divergence and a positive form. -/
lemma box_ineq {f s M v w} (t : Test f) (pf : Par s f) (s2 : s = 1 ∨ s = -1) (hM : 0 ≤ M) (out : ∀ b c, f (prol ((M, b), c)) = 0)
    (hv : HI (boxM M) (fun p => k1 p.1.1 * m2 p.1.2 * ‖tl p • p1 (f ∘ prol) p + tl1 p • (f ∘ prol) p‖ ^ 2 +
      m1 p.1.1 * k2 p.1.2 * ‖tl p • p2 (f ∘ prol) p + tl2 p • (f ∘ prol) p‖ ^ 2 +
      m1 p.1.1 * m2 p.1.2 * (‖tl p • p3 (f ∘ prol) p‖ ^ 2 - ‖tl p • (f ∘ prol) p‖ ^ 2)) v)
    (hw : HI (boxM M) (fun p => jac p.1 * Qd nu mass gapEnergy f (prol p)) w) : v ≤ w := by
  have sm : Sm (f ∘ prol) := t.sm.comp prol_smooth
  have fr := frame t
  --> fr : ∀ (a b c : ℝ), ∃ t, rot (p3 (f ∘ prol)) ((a, b), c) = (sinh a * sin b) • (qk * t) ∧ (sinh a ^ 2 + sin b ^ 2) * ‖Dir f (prol ((a, b), c))‖ ^ 2 = ‖rot (p1 (f ∘ prol)) ((a, b), c) - qj * rot (p2 (f ∘ prol)) ((a, b), c) + qv (cosh a * sin b) 0 (-(cos b * sinh a)) 0 * t‖ ^ 2
  have nF (p) : ‖f (prol p)‖ = ‖rot (f ∘ prol) p‖ := (rot_norm (f ∘ prol) p).symm
  have out (b c) : rot (f ∘ prol) ((M, b), c) = 0 := by simp [rot, out]
  have per (p) : (f ∘ prol) (p, π) = (f ∘ prol) (p, -π) := by simp [prol, cyl]
  have mid (a c) : (f ∘ prol) ((a, π / 2), c + π) = s • (f ∘ prol) ((a, π / 2), c) := by
    simp only [Function.comp]; rw [← pf]; simp [prol, cyl, vec]; /-> ⊢ f (-((sinh a * cos c) • ee 0) + -((sinh a * sin c) • ee 1)) = f (-((sinh a * sin c) • ee 1) + -((sinh a * cos c) • ee 0)) -/ rw [add_comm]
  generalize f ∘ prol = F at *
  --> F : P3 → ℍ
  --> hv : HI (boxM M) (fun p => k1 p.1.1 * m2 p.1.2 * ‖tl p • p1 F p + tl1 p • F p‖ ^ 2 + m1 p.1.1 * k2 p.1.2 * ‖tl p • p2 F p + tl2 p • F p‖ ^ 2 + m1 p.1.1 * m2 p.1.2 * (‖tl p • p3 F p‖ ^ 2 - ‖tl p • F p‖ ^ 2)) v
  --> sm : Sm F
  --> fr : ∀ (a b c : ℝ), ∃ t, rot (p3 F) ((a, b), c) = (sinh a * sin b) • (qk * t) ∧ … = ‖rot (p1 F) ((a, b), c) - qj * rot (p2 F) ((a, b), c) + …‖ ^ 2
  --> nF : ∀ (p : P3), ‖f (prol p)‖ = ‖rot F p‖;  out : ∀ (b c : ℝ), rot F ((M, b), c) = 0
  --> per : ∀ (p : ℝ × ℝ), F (p, π) = F (p, -π)
  --> mid : ∀ (a c : ℝ), F ((a, π / 2), c + π) = s • F ((a, π / 2), c)
  obtain ⟨e1, e2, e3⟩ := sm_d sm
  --> e1 : D1 F (p1 F);  e2 : D2 F (p2 F);  e3 : D3 F (p3 F)
  have per1 (p : ℝ × ℝ) : p1 F (p, π) = p1 F (p, -π) := (e1 p.1 p.2 π).unique (by simpa only [per] using e1 p.1 p.2 (-π))
  have per2 (p : ℝ × ℝ) : p2 F (p, π) = p2 F (p, -π) := (e2 p.1 p.2 π).unique (by simpa only [per] using e2 p.1 p.2 (-π))
  have mid3 (a c) : p3 F ((a, π / 2), c + π) = s • p3 F ((a, π / 2), c) :=
    ((e3 a (π / 2) (c + π)).comp_add_const c π).unique (by simpa only [mid] using (e3 a (π / 2) c).fun_const_smul s)
  have mid1 (a c) : p1 F ((a, π / 2), c + π) = s • p1 F ((a, π / 2), c) :=
    (e1 a (π / 2) (c + π)).unique (by simpa only [mid] using (e1 a (π / 2) c).fun_const_smul s)
  have rper {F : P3 → ℍ} (h : ∀ p, F (p, π) = F (p, -π)) (p) : rot F (p, π) = -rot F (p, -π) := by simp [rot, h, neg_div]
  have rmid {F : P3 → ℍ} (h : ∀ a c, F ((a, π / 2), c + π) = s • F ((a, π / 2), c)) (a c) :
      rot F ((a, π / 2), c + π) = qv 0 0 0 (-s) * rot F ((a, π / 2), c) := by
    simp only [rot, h, add_div, cos_add_pi_div_two, sin_add_pi_div_two]; /-> ⊢ (-sin (c / 2) • qv 1 0 0 0 - cos (c / 2) • qk) * s • F ((a, π / 2), c) = qv 0 0 0 (-s) * ((cos (c / 2) • qv 1 0 0 0 - sin (c / 2) • qk) * F ((a, π / 2), c)) -/ ext <;> qsimp <;> ring
  have rn (A B : P3 → ℍ) (x y : ℝ) (p) : ‖x • A p + y • B p‖ = ‖x • rot A p + y • rot B p‖ := by
    rw [← rot_norm (fun p => x • A p + y • B p)]; /-> ⊢ ‖rot (fun p => x • A p + y • B p) p‖ = ‖x • rot A p + y • rot B p‖ -/ simp only [rot, mul_add, mul_smul_comm]
  have rn' (A : P3 → ℍ) (x : ℝ) (p) : ‖x • A p‖ = ‖x • rot A p‖ := by simp only [norm_smul, rot_norm]
  simp only [rn (p1 F) F, rn (p2 F) F, rn' F, rn' (p3 F)] at hv
  --> hv : HI (boxM M) (fun p => k1 p.1.1 * m2 p.1.2 * ‖tl p • rot (p1 F) p + tl1 p • rot F p‖ ^ 2 + m1 p.1.1 * k2 p.1.2 * ‖tl p • rot (p2 F) p + tl2 p • rot F p‖ ^ 2 + m1 p.1.1 * m2 p.1.2 * (‖tl p • rot (p3 F) p‖ ^ 2 - ‖tl p • rot F p‖ ^ 2)) v
  obtain ⟨cu, u1, u2, u3⟩ := rot_d sm
  --> cu : Continuous (rot F);  u1 : D1 (rot F) (rot (p1 F));  u2 : D2 (rot F) (rot (p2 F))
  --> u3 : D3 (rot F) fun p => rot (p3 F) p - qv 0 0 0 (1 / 2) * rot F p
  obtain ⟨cp, -, P2, P3⟩ := rot_d (F := p1 F) (sm_along sm _)
  --> cp : Continuous (rot (p1 F));  P2 : D2 (rot (p1 F)) (rot (p2 (p1 F)))
  --> P3 : D3 (rot (p1 F)) fun p => rot (p3 (p1 F)) p - qv 0 0 0 (1 / 2) * rot (p1 F) p
  obtain ⟨cq, Q1, -, Q3⟩ := rot_d (F := p2 F) (sm_along sm _)
  --> cq : Continuous (rot (p2 F));  Q1 : D1 (rot (p2 F)) (rot (p1 (p2 F)))
  --> Q3 : D3 (rot (p2 F)) fun p => rot (p3 (p2 F)) p - qv 0 0 0 (1 / 2) * rot (p2 F) p
  obtain ⟨cT, T1, T2, -⟩ := rot_d (F := p3 F) (sm_along sm _)
  --> cT : Continuous (rot (p3 F));  T1 : D1 (rot (p3 F)) (rot (p1 (p3 F)))
  --> T2 : D2 (rot (p3 F)) (rot (p2 (p3 F)))
  rw [show p2 (p1 F) = p1 (p2 F) from along_comm sm _ _] at P2
  --> P2 : D2 (rot (p1 F)) (rot (p1 (p2 F)))
  rw [show p3 (p1 F) = p1 (p3 F) from along_comm sm _ _] at P3
  --> P3 : D3 (rot (p1 F)) fun p => rot (p1 (p3 F)) p - qv 0 0 0 (1 / 2) * rot (p1 F) p
  rw [show p3 (p2 F) = p2 (p3 F) from along_comm sm _ _] at Q3
  --> Q3 : D3 (rot (p2 F)) fun p => rot (p2 (p3 F)) p - qv 0 0 0 (1 / 2) * rot (p2 F) p
  have c12 := (rot_d (F := p1 (p2 F)) (sm_along (sm_along sm _) _)).1
  --> c12 : Continuous (rot (p1 (p2 F)))
  have c13 := (rot_d (F := p1 (p3 F)) (sm_along (sm_along sm _) _)).1
  --> c13 : Continuous (rot (p1 (p3 F)))
  have c23 := (rot_d (F := p2 (p3 F)) (sm_along (sm_along sm _) _)).1
  --> c23 : Continuous (rot (p2 (p3 F)))
  replace per := rper per; replace per1 := rper per1; replace per2 := rper per2; replace mid := rmid mid; replace mid3 := rmid mid3; replace mid1 := rmid mid1
  --> per : ∀ (p : ℝ × ℝ), rot F (p, π) = -rot F (p, -π)
  --> per1 : ∀ (p : ℝ × ℝ), rot (p1 F) (p, π) = -rot (p1 F) (p, -π)
  --> per2 : ∀ (p : ℝ × ℝ), rot (p2 F) (p, π) = -rot (p2 F) (p, -π)
  --> mid : ∀ (a c : ℝ), rot F ((a, π / 2), c + π) = qv 0 0 0 (-s) * rot F ((a, π / 2), c)
  --> mid3 : ∀ (a c : ℝ), rot (p3 F) ((a, π / 2), c + π) = qv 0 0 0 (-s) * rot (p3 F) ((a, π / 2), c)
  --> mid1 : ∀ (a c : ℝ), rot (p1 F) ((a, π / 2), c + π) = qv 0 0 0 (-s) * rot (p1 F) ((a, π / 2), c)
  clear rper rmid rn rn' e1 e2 e3
  generalize rot (p1 (p2 F)) = PQ at *; generalize rot (p1 (p3 F)) = PT at *; generalize rot (p2 (p3 F)) = QT at *
  --> PQ : TwoCentre.P3 → ℍ;  P2 : D2 (rot (p1 F)) PQ;  Q1 : D1 (rot (p2 F)) PQ;  c12 : Continuous PQ
  --> PT : TwoCentre.P3 → ℍ;  P3 : D3 (rot (p1 F)) fun p => PT p - qv 0 0 0 (1 / 2) * rot (p1 F) p
  --> T1 : D1 (rot (p3 F)) PT;  c13 : Continuous PT;  QT : TwoCentre.P3 → ℍ
  --> Q3 : D3 (rot (p2 F)) fun p => QT p - qv 0 0 0 (1 / 2) * rot (p2 F) p;  T2 : D2 (rot (p3 F)) QT
  --> c23 : Continuous QT
  generalize rot (p1 F) = P at *; generalize rot (p2 F) = Q at *; generalize rot (p3 F) = T at *; generalize rot F = u at *
  --> P : TwoCentre.P3 → ℍ;  cp : Continuous P;  per1 : ∀ (p : ℝ × ℝ), P (p, π) = -P (p, -π)
  --> mid1 : ∀ (a c : ℝ), P ((a, π / 2), c + π) = qv 0 0 0 (-s) * P ((a, π / 2), c);  P2 : D2 P PQ
  --> P3 : D3 P fun p => PT p - qv 0 0 0 (1 / 2) * P p;  Q : TwoCentre.P3 → ℍ;  cq : Continuous Q
  --> per2 : ∀ (p : ℝ × ℝ), Q (p, π) = -Q (p, -π);  Q1 : D1 Q PQ
  --> Q3 : D3 Q fun p => QT p - qv 0 0 0 (1 / 2) * Q p;  T : TwoCentre.P3 → ℍ;  cT : Continuous T
  --> mid3 : ∀ (a c : ℝ), T ((a, π / 2), c + π) = qv 0 0 0 (-s) * T ((a, π / 2), c);  T1 : D1 T PT
  --> T2 : D2 T QT
  --> fr : ∀ (a b c : ℝ), ∃ t, T ((a, b), c) = (sinh a * sin b) • (qk * t) ∧ … = ‖P ((a, b), c) - qj * Q ((a, b), c) + …‖ ^ 2
  --> u : TwoCentre.P3 → ℍ;  nF : ∀ (p : TwoCentre.P3), ‖f (prol p)‖ = ‖u p‖
  --> out : ∀ (b c : ℝ), u ((M, b), c) = 0;  cu : Continuous u;  per : ∀ (p : ℝ × ℝ), u (p, π) = -u (p, -π)
  --> mid : ∀ (a c : ℝ), u ((a, π / 2), c + π) = qv 0 0 0 (-s) * u ((a, π / 2), c);  u1 : D1 u P
  --> u2 : D2 u Q;  u3 : D3 u fun p => T p - qv 0 0 0 (1 / 2) * u p
  --> hv : HI (boxM M) (fun p => k1 p.1.1 * m2 p.1.2 * ‖tl p • P p + tl1 p • u p‖ ^ 2 + m1 p.1.1 * k2 p.1.2 * ‖tl p • Q p + tl2 p • u p‖ ^ 2 + m1 p.1.1 * m2 p.1.2 * (‖tl p • T p‖ ^ 2 - ‖tl p • u p‖ ^ 2)) v
  obtain ⟨_, _, _, _⟩ := conts3 G
  --> left✝² : Continuous fun p => vx (cosh p.1.1);  left✝¹ : Continuous fun p => cx (cosh p.1.1)
  --> left✝ : Continuous fun p => vy (cos p.1.2);  right✝ : Continuous fun p => cy (cos p.1.2)
  have d1 (a b c : ℝ) :=
    have S := hasDerivAt_sinh a
    have I {X : ℝ → ℍ} {X'} (q : ℍ) (h : HasDerivAt X X' a) := (u1 a b c).inner ℝ (h.const_mul q)
    (((S.mul_const (sin b)).fun_mul (((S.fun_mul (d_Ux G 5 a b)).fun_mul (u1 a b c).norm_sq).fun_add ((d_Ux G 0 a b).fun_mul (I qj (Q1 a b c))))).fun_sub
      ((S.fun_mul (((d_Ux G 0 a b).mul_const (cos b)).fun_add ((d_Ux G 4 a b).const_mul (sin b ^ 2)))).fun_mul (I qi (T1 a b c)))).fun_sub
      ((((hasDerivAt_cosh a).fun_mul (d_Ux G 2 a b)).const_mul (sin b)).fun_mul (I qk (T1 a b c)))
  have d2 (a b c : ℝ) :=
    have S := hasDerivAt_sin b
    have C := hasDerivAt_cos b
    have I {X : ℝ → ℍ} {X'} (q : ℍ) (h : HasDerivAt X X' b) := (u2 a b c).inner ℝ (h.const_mul q)
    (((S.const_mul (sinh a)).fun_mul (((S.fun_mul (C.fun_mul (d_Uy G 6 a b))).fun_mul (u2 a b c).norm_sq).fun_sub ((d_Uy G 0 a b).fun_mul (I qj (P2 a b c))))).fun_add
      ((S.fun_mul (((d_Uy G 0 a b).mul_const (cosh a)).fun_add ((d_Uy G 3 a b).const_mul (sinh a ^ 2 * vx (cosh a))))).fun_mul (I qi (T2 a b c)))).fun_add
      (((C.fun_mul (d_Uy G 1 a b)).const_mul (sinh a)).fun_mul (I qk (T2 a b c)))
  have d3 (a b c : ℝ) :=
    have I {X : ℝ → ℍ} {X'} (q : ℍ) (h : HasDerivAt X X' c) (k : ℝ) := ((u3 a b c).inner ℝ (h.const_mul q)).const_mul k
    ((I qi (P3 a b c) (sinh a * (U 0 (cosh a) (cos b) * cos b + sin b ^ 2 * U 4 (cosh a) (cos b)))).fun_add
      (I qk (P3 a b c) (sin b * cosh a * U 2 (cosh a) (cos b)))).fun_sub
      ((I qi (Q3 a b c) (sin b * (U 0 (cosh a) (cos b) * cosh a + sinh a ^ 2 * vx (cosh a) * U 3 (cosh a) (cos b)))).fun_add
      (I qk (Q3 a b c) (sinh a * cos b * U 1 (cosh a) (cos b))))
  have f1 := flux1 hM (uncurry1 d1) (by simp only [U]; cont <;> fun_prop) (by simp only [U, Ux]; cont <;> fun_prop) fun b c => by
    --> b c : ℝ  ⊢ (long)
    obtain ⟨t, e, -⟩ := fr 0 b c
    --> t : ℍ;  e : T ((0, b), c) = (sinh 0 * sin b) • (qk * t)  ⊢ (long)
    simp [out, e]
  have f2 := flux2 hM (uncurry2 d2) (by simp only [U]; cont <;> fun_prop) (by simp only [U, Uy]; cont <;> fun_prop)
    (fun a c => by obtain ⟨t, e, -⟩ := fr a 0 c; simp [e]) fun a c => by
      --> a c : ℝ  ⊢ (long)
      simp only [mid, mid3, cos_pi_div_two, sin_pi_div_two, mid1]
      rcases s2 with rfl | rfl <;> qsimp <;> ring
  have f3 := flux3 hM (uncurry3 d3) (by simp only [U]; cont <;> fun_prop) fun p => by simp [per, per1, per2]
  refine (hv.le_ae (hw.add ((f1.add f2).add f3)) ?_).trans_eq (by simp)
  clear f1 f2 f3 d1 d2 d3 hv hw
  filter_upwards [ae_restrict_mem ((measurableSet_Ioc.prod measurableSet_Ioo).prod measurableSet_Ioc),
    ae_restrict_of_ae (Measure.quasiMeasurePreserving_fst.ae (ae_pos G))] with ⟨⟨a, b⟩, c⟩ mem pos
  --> a b c : ℝ;  mem : ((a, b), c) ∈ (Ioc 0 M ×ˢ Ioo 0 (π / 2)) ×ˢ Ioc (-π) π
  --> pos : ((a, b), c).1 ∈ quad → Pos fun n => entry n (cosh ((a, b), c).1.1) (cos ((a, b), c).1.2) (sinh ((a, b), c).1.1) (sin ((a, b), c).1.2)
  --> ⊢ (long)
  have hq : (a, b) ∈ quad := ⟨mem.1.1.1, mem.1.2⟩
  obtain ⟨h1, h2, h3, h4, h5⟩ := quad_pos hq
  --> h1 : 0 < sinh (a, b).1;  h2 : 0 < sin (a, b).2;  h3 : 1 < cosh (a, b).1;  h4 : 0 < cos (a, b).2
  --> h5 : cos (a, b).2 < 1  ⊢ (long)
  obtain ⟨t, eT, eD⟩ := fr a b c
  --> t : ℍ;  eT : T ((a, b), c) = (sinh a * sin b) • (qk * t)
  --> eD : (sinh a ^ 2 + sin b ^ 2) * ‖Dir f (prol ((a, b), c))‖ ^ 2 = ‖P ((a, b), c) - qj * Q ((a, b), c) + qv (cosh a * sin b) 0 (-(cos b * sinh a)) 0 * t‖ ^ 2
  --> ⊢ (long)
  dsimp only at h1 h2 h3 h4 h5 ⊢
  --> h1 : 0 < sinh a;  h2 : 0 < sin b;  h3 : 1 < cosh a;  h4 : 0 < cos b;  h5 : cos b < 1  ⊢ (long)
  have eW : W (prol ((a, b), c)) = 2 * cosh a / (sinh a ^ 2 + sin b ^ 2) := by
    rw [show ∀ x, W x = (xi x - eta x)⁻¹ + (xi x + eta x)⁻¹ from fun x => by unfold W xi eta; /-> x : Space  ⊢ ‖x - ee 2‖⁻¹ + ‖x + ee 2‖⁻¹ = ((‖x + ee 2‖ + ‖x - ee 2‖) / 2 - (‖x + ee 2‖ - ‖x - ee 2‖) / 2)⁻¹ + ((‖x + ee 2‖ + ‖x - ee 2‖) / 2 + (‖x + ee 2‖ - ‖x - ee 2‖) / 2)⁻¹ -/ congr 2 <;> ring]
    --> ⊢ (xi (prol ((a, b), c)) - eta (prol ((a, b), c)))⁻¹ + (xi (prol ((a, b), c)) + eta (prol ((a, b), c)))⁻¹ = …
    simp only [prol_xi]
    --> ⊢ (cosh a - cos b)⁻¹ + (cosh a + cos b)⁻¹ = 2 * cosh a / (sinh a ^ 2 + sin b ^ 2)
    rw [inv_add_inv (by linarith) (by linarith), sinh_sq, sin_sq]; /-> ⊢ (cosh a - cos b + (cosh a + cos b)) / ((cosh a - cos b) * (cosh a + cos b)) = 2 * cosh a / (cosh a ^ 2 - 1 + (1 - cos b ^ 2)) -/ congr 1 <;> ring
  have : jac (a, b) * Qd nu mass gapEnergy f (prol ((a, b), c)) ≥ sinh a * sin b * ((sinh a ^ 2 + sin b ^ 2) *
      (1 / ((2 * mass + gapEnergy) * (sinh a ^ 2 + sin b ^ 2) + 2 * soft * cosh a)) * ((sinh a ^ 2 + sin b ^ 2) * ‖Dir f (prol ((a, b), c))‖ ^ 2) -
      (gapEnergy * (sinh a ^ 2 + sin b ^ 2) + 2 * nu * cosh a) * ‖u ((a, b), c)‖ ^ 2) := by
    obtain ⟨_, _, ⟨_, n⟩, _, _⟩ := G
    --> left✝³ : 0 < kx;  left✝² : 0 ≤ ky;  left✝¹ : 0 < nu;  n : nu ≤ soft;  left✝ : 0 < 2 * mass + gapEnergy
    --> right✝ : (∀ k < 3, multiplier k 0 0 = 0) ∧ (∀ d < 2, edge d 0 = 0 ∧ edge d (cells d) = 1 ∧ ∀ c < cells d, ∀ k < degree + 1, atNode d c k k ≠ 0 ∧ ∀ j < degree + 1, j = k ∨ atNode d c k j = 0) ∧ ∀ z < 2, ∀ c < cells 0, ∀ k < degree + 1, ∀ e < cells 1, ∀ l < degree + 1, Pos (coefficient z c k e l)
    grw [← n]
    --> ⊢ … ≥ sinh a * sin b * ((sinh a ^ 2 + sin b ^ 2) * (1 / (… + 2 * nu * cosh a)) * … - …)
    apply le_of_eq; simp only [jac, Qd, eW, nF]; /-> ⊢ … = (sinh a ^ 2 + sin b ^ 2) * (sinh a * sin b) * (‖Dir f (prol ((a, b), c))‖ ^ 2 / (2 * mass + gapEnergy + nu * (2 * cosh a / (sinh a ^ 2 + sin b ^ 2))) - (gapEnergy + nu * (2 * cosh a / (sinh a ^ 2 + sin b ^ 2))) * ‖u ((a, b), c)‖ ^ 2) -/ field_simp
  refine sub_nonneg.1 ((add_nonneg (sub_nonneg.2 this)
    (mul_nonneg (mul_pos h1 h2).le ((pos hq).form (P ((a, b), c)) (Q ((a, b), c)) t (u ((a, b), c))))).trans_eq ?_)
  rw [eD, eT]
  simp only [form, entry, Nat.reduceEqDiff, reduceIte, k1, k2, m1, m2, tl, tl1, tl2, abs_of_pos h4, Nat.cast_ofNat, Nat.reduceSub]
  generalize (sinh a ^ 2 + sin b ^ 2) * (1 / ((2 * mass + gapEnergy) * (sinh a ^ 2 + sin b ^ 2) + 2 * nu * cosh a)) = w
  generalize 1 / (5 * kx) * cx (cosh a) * vx (cosh a) ^ 2 * (1 / (cosh a + 1)) = w1
  --> w1 : ℝ  ⊢ (long)
  generalize 1 / (2 * (1 + ky)) * (cos b + dirichlet * (1 + ky * (1 - cos b))) * (1 / (cos b + 1)) = w2
  --> w2 : ℝ  ⊢ (long)
  qsimp; ring

def Beyond (f : Space → ℍ) (M : ℝ) : Prop := ∀ p : P3, M ≤ p.1.1 → prol p ∉ tsupport f
lemma beyond {f} (t : Test f) : ∀ᶠ M in atTop, Beyond f M := by
  obtain ⟨C, hC⟩ := t.cs.isCompact.bddAbove_image (f := xi) (by unfold xi; /-> ⊢ ContinuousOn (fun x => (‖x + ee 2‖ + ‖x - ee 2‖) / 2) (tsupport f) -/ fun_prop)
  --> C : ℝ;  hC : C ∈ upperBounds (xi '' tsupport f)
  filter_upwards [eventually_ge_atTop C, eventually_ge_atTop 0] with M a b p c h
  --> M : ℝ;  a : C ≤ M;  b : 0 ≤ M;  p : P3;  c : M ≤ p.1.1;  h : prol p ∈ tsupport f  ⊢ False
  linarith [hC ⟨_, h, (prol_xi p).1⟩, sinh_lt_cosh p.1.1, self_le_sinh_iff.2 (b.trans c)]
lemma gap_core {f s M z1 z2} (t : Test f) (pf : Par s f) (s2 : s = 1 ∨ s = -1) (out : Beyond f M) (H1 : Hardy m1 k1 M z1)
    (H2 : Hardy m2 k2 (π / 2) z2) (h : avg M m1 (fun p => tl p • f (prol p)) z2 = 0) : 0 ≤ Qf nu mass gapEnergy f := by
  have sm : Sm (f ∘ prol) := t.sm.comp prol_smooth
  obtain ⟨e1, e2, e3⟩ := sm_d sm
  --> e1 : D1 (f ∘ prol) (p1 (f ∘ prol));  e2 : D2 (f ∘ prol) (p2 (f ∘ prol))
  --> e3 : D3 (f ∘ prol) (p3 (f ∘ prol))
  obtain ⟨t0, t1, t2⟩ := tl_cont G
  --> t0 : Continuous tl;  t1 : Continuous tl1;  t2 : Continuous tl2
  have c0 := sm.continuous
  --> c0 : Continuous (f ∘ prol)
  have c (v) := (sm_along sm v).continuous
  --> c : ∀ (v : P3), Continuous (along v (f ∘ prol))
  have v0 := t0.smul c0
  --> v0 : Continuous (tl • f ∘ prol)
  have v1 := (t0.smul (c ((1, 0), 0))).add (t1.smul c0)
  --> v1 : Continuous (tl • along ((1, 0), 0) (f ∘ prol) + tl1 • f ∘ prol)
  have v2 := (t0.smul (c ((0, 1), 0))).add (t2.smul c0)
  --> v2 : Continuous (tl • along ((0, 1), 0) (f ∘ prol) + tl2 • f ∘ prol)
  have v3 := t0.smul (c ((0, 0), 1))
  --> v3 : Continuous (tl • along ((0, 0), 1) (f ∘ prol))
  have P := poincare H1 H2 v0 v1 v2 v3
    (fun a b c => ((((d_cx G a).const_mul (gapData 4)).const_add (gapData 3)).add_const (gapData 5 * cy (cos b))).fun_smul (e1 a b c))
    (fun a b c => (((d_cy G b).const_mul (gapData 5)).const_add (gapData 3 + gapData 4 * cx (cosh a))).fun_smul (e2 a b c))
    (fun a b c => (e3 a b c).fun_const_smul (tilt (cosh a) (cos b))) (fun p => by simp [tl, prol, cyl]) h
  --> P : 0 ≤ I3 M fun p => k1 p.1.1 * m2 p.1.2 * ‖(tl • along ((1, 0), 0) (f ∘ prol) + tl1 • f ∘ prol) p‖ ^ 2 + m1 p.1.1 * k2 p.1.2 * ‖(tl • along ((0, 1), 0) (f ∘ prol) + tl2 • f ∘ prol) p‖ ^ 2 + m1 p.1.1 * m2 p.1.2 * (‖(tl • along ((0, 0), 1) (f ∘ prol)) p‖ ^ 2 - ‖(tl • f ∘ prol) p‖ ^ 2)
  have cf := t.sm.continuous
  --> cf : Continuous f
  have q := int_prol (F := Qd nu mass gapEnergy f) (((t.dir.sm.continuous.norm.pow 2).measurable.div (by fun_prop)).sub (.mul (by fun_prop) (cf.norm.pow 2).measurable))
    (fun x => by
      --> x : Space  ⊢ Qd nu mass gapEnergy f (-x) = Qd nu mass gapEnergy f x
      have := Dir_flip t x
      --> this : Dir (fun x => f (-x)) x = -Dir f (-x)
      rw [funext pf, Dir_smul t] at this
      --> this : s • Dir f x = -Dir f (-x)
      simp only [Qd, W_neg, pf x, ← neg_eq_iff_eq_neg.2 this]
      --> ⊢ ‖-(s • Dir f x)‖ ^ 2 / (2 * mass + gapEnergy + nu * W x) - (gapEnergy + nu * W x) * ‖s • f x‖ ^ 2 = ‖Dir f x‖ ^ 2 / (2 * mass + gapEnergy + nu * W x) - (gapEnergy + nu * W x) * ‖f x‖ ^ 2
      rcases s2 with rfl | rfl <;> simp) (hQ t G.2.2.1.1.le G.2.2.2.1)
  --> q : HI ((volume.restrict quad).prod circ) (fun p => jac p.1 * Qd nu mass gapEnergy f (prol p)) (Qf nu mass gapEnergy f / 2)
  rw [circ, Measure.prod_restrict, ← Measure.volume_eq_prod] at q
  --> q : HI (volume.restrict (quad ×ˢ Ioc (-π) π)) … (Qf nu mass gapEnergy f / 2)
  have sub : (Ioc 0 M ×ˢ Ioo 0 (π / 2)) ×ˢ Ioc (-π) π ⊆ quad ×ˢ Ioc (-π) π := fun p h => ⟨⟨h.1.1.1, h.1.2⟩, h.2⟩
  have := P.trans (box_ineq G t pf s2 H1.le (fun b c => image_eq_zero_of_notMem_tsupport (out _ le_rfl))
    (hI3 H1.le ((((H1.ck.fst'.fst'.mul H2.cm.snd'.fst').mul (v1.norm.pow 2)).add ((H1.cm.fst'.fst'.mul H2.ck.snd'.fst').mul (v2.norm.pow 2))).add
      ((H1.cm.fst'.fst'.mul H2.cm.snd'.fst').mul ((v3.norm.pow 2).sub (v0.norm.pow 2)))))
    ⟨IntegrableOn.mono_set q.1 sub, (setIntegral_eq_of_subset_of_forall_diff_eq_zero (quad_meas.prod measurableSet_Ioc) sub fun p ⟨a, b⟩ => by
      --> p : (ℝ × ℝ) × ℝ;  x✝ : p ∈ quad ×ˢ Ioc (-π) π \ (Ioc 0 M ×ˢ Ioo 0 (π / 2)) ×ˢ Ioc (-π) π
      --> a : p ∈ quad ×ˢ Ioc (-π) π;  b : p ∉ (Ioc 0 M ×ˢ Ioo 0 (π / 2)) ×ˢ Ioc (-π) π
      --> ⊢ jac p.1 * Qd nu mass gapEnergy f (prol p) = 0
      have := out p (le_of_not_ge fun l => b ⟨⟨⟨a.1.1, l⟩, a.1.2⟩, a.2⟩)
      --> this : prol p ∉ tsupport f
      simp [Qd, Dir, slash, image_eq_zero_of_notMem_tsupport this, fderiv_of_notMem_tsupport ℝ this]).symm.trans q.2⟩)
  --> this : 0 ≤ Qf nu mass gapEnergy f / 2
  linarith

theorem gap {s} (s2 : s = 1 ∨ s = -1) : Gap nu mass gapEnergy s := by
  intro f ψ t u pf pψ
  --> f ψ : Space → ℍ;  t : Test f;  u : Test ψ;  pf : Par s f;  pψ : Par s ψ
  --> ⊢ 0 ≤ Qf nu mass gapEnergy ψ ∨ ∃ q, 0 ≤ Qf nu mass gapEnergy fun x => f x - ψ x * q
  obtain ⟨z1, H1⟩ := hardy1 G
  --> z1 : ℝ;  H1 : ∀ (M : ℝ), z1 ≤ M → Hardy m1 k1 M z1
  obtain ⟨z2, H2, -⟩ := hardy2 G
  --> z2 : ℝ;  H2 : Hardy m2 k2 (π / 2) z2
  obtain ⟨M, a, b, c⟩ := ((beyond G t).and ((beyond G u).and (eventually_ge_atTop z1))).exists
  --> M : ℝ;  a : Beyond f M;  b : Beyond ψ M;  c : z1 ≤ M
  let l (f : Space → ℍ) := avg M m1 (fun p => tl p • f (prol p)) z2
  by_cases h : l ψ = 0
  --> h : l ψ = 0
  · exact .inl (gap_core G u pψ s2 b (H1 M c) H2 h)
  --> h : ¬l ψ = 0
  have lin (q) : l (fun x => f x - ψ x * q) = l f - l ψ * q := by
    have := (tl_cont G).1; have := t.sm.continuous; have := u.sm.continuous; have := (H1 M c).cm
    --> this✝² : Continuous tl;  this✝¹ : Continuous f;  this✝ : Continuous ψ;  this : Continuous m1
    have this {f g : ℝ → ℍ} (a b : ℝ) (cf : Continuous f) (cg : Continuous g) : ∫ x in a..b, (f x - g x * q) = (∫ x in a..b, f x) - (∫ x in a..b, g x) * q := by
      rw [intervalIntegral.integral_sub cint cint]; congr 1
      --> ⊢ ∫ (x : ℝ) in a..b, g x * q = (∫ (x : ℝ) in a..b, g x) * q
      exact ((ContinuousLinearMap.mul ℝ ℍ).flip q).intervalIntegral_comp_comm cint
    simp only [l, avg]
    --> ⊢ ∫ (a : ℝ) in 0..M, m1 a • ∫ (c : ℝ) in -π..π, tl ((a, z2), c) • (f (prol ((a, z2), c)) - ψ (prol ((a, z2), c)) * q) = (∫ (a : ℝ) in 0..M, m1 a • ∫ (c : ℝ) in -π..π, tl ((a, z2), c) • f (prol ((a, z2), c))) - (∫ (a : ℝ) in 0..M, m1 a • ∫ (c : ℝ) in -π..π, tl ((a, z2), c) • ψ (prol ((a, z2), c))) * q
    rw [← this _ _ (by fun_prop) (by fun_prop)]; congr 1; funext a
    --> a : ℝ  ⊢ … = (m1 a • …) - (m1 a • …) * q
    rw [smul_mul_assoc, ← smul_sub, ← this _ _ (by fun_prop) (by fun_prop)]; /-> ⊢ … = m1 a • ∫ (x : ℝ) in -π..π, tl ((a, z2), x) • f (prol ((a, z2), x)) - tl ((a, z2), x) • ψ (prol ((a, z2), x)) * q -/ simp only [smul_mul_assoc, smul_sub]
  refine .inr ⟨(l ψ)⁻¹ * l f, gap_core G (t.sub (u.mul _)) (fun x => by simp [pf x, pψ x, smul_sub]) s2 (fun p hp => ?_) (H1 M c) H2
    ((lin _).trans (by simp [h]))⟩
  --> p : P3;  hp : M ≤ p.1.1  ⊢ prol p ∉ tsupport fun x => f x - ψ x * ((l ψ)⁻¹ * l f)
  have a := a p hp; have b := b p hp
  --> a : prol p ∉ tsupport f;  b : prol p ∉ tsupport ψ
  rw [notMem_tsupport_iff_eventuallyEq] at a b ⊢
  --> a : f =ᶠ[𝓝 (prol p)] 0;  b : ψ =ᶠ[𝓝 (prol p)] 0
  --> ⊢ (fun x => f x - ψ x * ((l ψ)⁻¹ * l f)) =ᶠ[𝓝 (prol p)] 0
  filter_upwards [a, b] with x a b; /-> x : Space;  a : f x = 0 x;  b : ψ x = 0 x  ⊢ f x - ψ x * ((l ψ)⁻¹ * l f) = 0 x -/ simp_all
theorem odd_gap (d : dirichlet = 1) (f) (t : Test f) (pf : Par (-1) f) : 0 ≤ Qf nu mass gapEnergy f := by
  obtain ⟨z1, H1⟩ := hardy1 G
  --> z1 : ℝ;  H1 : ∀ (M : ℝ), z1 ≤ M → Hardy m1 k1 M z1
  obtain ⟨z2, H2, e⟩ := hardy2 G
  --> z2 : ℝ;  H2 : Hardy m2 k2 (π / 2) z2;  e : dirichlet = 1 → z2 = π / 2
  obtain ⟨M, a, c⟩ := ((beyond G t).and (eventually_ge_atTop z1)).exists
  --> M : ℝ;  a : Beyond f M;  c : z1 ≤ M
  refine gap_core G t pf (.inr rfl) a (H1 M c) H2 ?_
  --> ⊢ avg M m1 (fun p => tl p • f (prol p)) z2 = 0
  have := (tl_cont G).1; have := t.sm.continuous
  --> this✝ : Continuous tl;  this : Continuous f
  have this (a : ℝ) := anti_int (f := fun c => tl ((a, π / 2), c) • f (prol ((a, π / 2), c))) (by fun_prop) fun c => by
    --> a c : ℝ
    --> ⊢ tl ((a, π / 2), c + π) • f (prol ((a, π / 2), c + π)) = -(tl ((a, π / 2), c) • f (prol ((a, π / 2), c)))
    rw [← smul_neg, ← neg_one_smul ℝ (f _), ← pf]; simp [tl, prol, cyl, vec]; /-> ⊢ tilt (cosh a) 0 • f (-((sinh a * cos c) • ee 0) + -((sinh a * sin c) • ee 1)) = tilt (cosh a) 0 • f (-((sinh a * sin c) • ee 1) + -((sinh a * cos c) • ee 0)) -/ rw [add_comm]
  --> this : ∀ (a : ℝ), ∫ (x : ℝ) in -π..π, tl ((a, π / 2), x) • f (prol ((a, π / 2), x)) = 0
  simp [e d, avg, this]
end

/-! ## Arrays of coefficients, and the functions that they stand for -/
section
open Numerics
local notation "rg" => Finset.range
def BasisFacts : Prop := (∀ b < 2, 0 < size b) ∧ 6 < angular ∧ ∀ b < 2, 6 ≤ room b 0 ∧ ∀ i < (size b),
  (if b = 0 then -1 else 0) < 2 * rate b (chain b i) ∧ (power b i = 0 ∨ 0 < i ∧ 0 < room b (i - 1)) ∧ (room b i = 0 ∨
  i + 1 < (size b) ∧ chain b (i + 1) = chain b i ∧ power b (i + 1) = power b i + 1 ∧ room b i = room b (i + 1) + 1)
abbrev Arr := ℕ → ℕ → ℝ
def bas (b i : ℕ) (x : ℝ) : ℝ := x ^ power b i * exp (rate b (chain b i) * if b = 0 then log x else -x)
def pl (c : ℕ → ℝ) (t : ℝ) : ℝ := ∑ l ∈ rg angular, c l * (2 * t - 1) ^ l
def ev (b : ℕ) (c : Arr) (x t : ℝ) : ℝ := ∑ i ∈ rg (size b), pl (fun l => c i l) t * bas b i x
/-- The array can be shifted `k` times in each direction. -/
def Sup (b k : ℕ) (c : Arr) : Prop := ∀ i < (size b), ∀ l, room b i < k ∨ angular ≤ l + k → c i l = 0
def conv (r n : ℕ) (c : Arr) (i l : ℕ) : ℝ := ∑ p ∈ rg 3, ∑ q ∈ rg 3, stencil r n p q * if p ≤ i ∧ q ≤ l then c (i - p) (l - q) else 0
def dT (c : Arr) (i l : ℕ) : ℝ := if l + 1 < angular then (l + 1 : ℕ) * c i (l + 1) else 0
def dX (b : ℕ) (c : Arr) (i l : ℕ) : ℝ := if b = 0 then (power b i + rate b (chain b i)) * c i l else
  (if i + 1 < (size b) then power b (i + 1) * c (i + 1) l else 0) - rate b (chain b i) * c i l
variable {b k r : ℕ} {c d : Arr} {x t : ℝ}
lemma pl_add (c d : ℕ → ℝ) : pl (fun l => c l + d l) t = pl c t + pl d t := by simp [pl, add_mul, Finset.sum_add_distrib]
lemma pl_sub (c d : ℕ → ℝ) : pl (fun l => c l - d l) t = pl c t - pl d t := by simp [pl, sub_mul]
lemma pl_mul (a : ℝ) (c : ℕ → ℝ) : pl (fun l => a * c l) t = a * pl c t := by simp [pl, Finset.mul_sum, mul_assoc]
lemma pl_zero : pl (fun l => 0) t = 0 := by simp [pl]
lemma pl_sum (N) (c : Arr) : pl (fun l => ∑ i ∈ rg N, c i l) t = ∑ i ∈ rg N, pl (c i) t := by
  simp only [pl, Finset.sum_mul]; /-> ⊢ ∑ x ∈ rg angular, ∑ i ∈ rg N, c i x * (2 * t - 1) ^ x = ∑ i ∈ rg N, ∑ l ∈ rg angular, c i l * (2 * t - 1) ^ l -/ exact Finset.sum_comm
lemma ev_add (c d : Arr) : ev b (fun i l => c i l + d i l) x t = ev b c x t + ev b d x t := by simp [ev, pl_add, add_mul, Finset.sum_add_distrib]
lemma ev_sub (c d : Arr) : ev b (fun i l => c i l - d i l) x t = ev b c x t - ev b d x t := by simp [ev, pl_sub, sub_mul]
lemma ev_mul (a : ℝ) (c : Arr) : ev b (fun i l => a * c i l) x t = a * ev b c x t := by simp [ev, pl_mul, Finset.mul_sum, mul_assoc]
lemma ev_sum (N) (c : ℕ → Arr) : ev b (fun i l => ∑ p ∈ rg N, c p i l) x t = ∑ p ∈ rg N, ev b (c p) x t := by
  simp only [ev, pl_sum, Finset.sum_mul]; /-> ⊢ ∑ x_1 ∈ rg (size b), ∑ i ∈ rg N, pl (c i x_1) t * bas b x_1 x = ∑ p ∈ rg N, ∑ i ∈ rg (size b), pl (fun l => c p i l) t * bas b i x -/ exact Finset.sum_comm
lemma ev_ite (p : Prop) [Decidable p] (c d : Arr) : ev b (fun i l => if p then c i l else d i l) x t = if p then ev b c x t else ev b d x t := by
  split_ifs <;> rfl
lemma Sup.mono {n} (h : Sup b k c) (le : n ≤ k := by omega) : Sup b n c := fun i hi l e => h i hi l (by omega)
lemma sum_shift (N p : ℕ) (f g : ℕ → ℝ) (h : ∀ i < N, N ≤ i + p → f i = 0) :
    ∑ i ∈ rg N, (if p ≤ i then f (i - p) else 0) * g i = ∑ i ∈ rg N, f i * g (i + p) := by
  rw [Finset.sum_subset (Finset.range_mono (N.le_add_left p)), Finset.sum_range_add, Finset.sum_eq_zero, zero_add]
  --> ⊢ ∑ x ∈ rg N, (if p ≤ p + x then f (p + x - p) else 0) * g (p + x) = ∑ i ∈ rg N, f i * g (i + p)
  · simp [add_comm]
  --> ⊢ ∀ x ∈ rg p, (if p ≤ x then f (x - p) else 0) * g x = 0
  · intro i hi; /-> i : ℕ;  hi : i ∈ rg p  ⊢ (if p ≤ i then f (i - p) else 0) * g i = 0 -/ simp [Finset.mem_range.1 hi |>.not_ge]
  --> ⊢ ∀ x ∈ rg (p + N), x ∉ rg N → (if p ≤ x then f (x - p) else 0) * g x = 0
  · intro i a b; simp only [Finset.mem_range] at a b; split_ifs
    --> i : ℕ;  a : i < p + N;  b : ¬i < N;  h✝ : p ≤ i  ⊢ f (i - p) * g i = 0
    · rw [h _ (by omega) (by omega), zero_mul]
    --> i : ℕ;  a : i < p + N;  b : ¬i < N;  h✝ : ¬p ≤ i  ⊢ 0 * g i = 0
    · simp
lemma sum_down (N : ℕ) (f g : ℕ → ℝ) (h : f 0 = 0) : ∑ i ∈ rg N, (if i + 1 < N then f (i + 1) else 0) * g i = ∑ i ∈ rg N, f i * g (i - 1) := by
  cases N with
  --> ⊢ ∑ i ∈ rg 0, (if i + 1 < 0 then f (i + 1) else 0) * g i = ∑ i ∈ rg 0, f i * g (i - 1)
  | zero => simp
  | succ N =>
    --> ⊢ ∑ i ∈ rg (N + 1), (if i + 1 < N + 1 then f (i + 1) else 0) * g i = ∑ i ∈ rg (N + 1), f i * g (i - 1)
    rw [Finset.sum_range_succ, Finset.sum_range_succ']; congr 1
    --> ⊢ ∑ x ∈ rg N, (if x + 1 < N + 1 then f (x + 1) else 0) * g x = ∑ k ∈ rg N, f (k + 1) * g (k + 1 - 1)
    · exact Finset.sum_congr rfl fun i hi => by simp [Finset.mem_range.1 hi]
    --> ⊢ (if N + 1 < N + 1 then f (N + 1) else 0) * g N = f 0 * g (0 - 1)
    · simp [h]
lemma stencil_eq (hr : r < 3) {n} (hn : n < 9) (x t) : ∑ p ∈ rg 3, ∑ q ∈ rg 3, stencil r n p q * (x ^ p * (2 * t - 1) ^ q) = factor r n x t := by
  simp only [stencil, Finset.sum_range_succ, Finset.sum_range_zero, fit, Nat.reduceEqDiff, reduceIte, Nat.cast_ofNat, Nat.cast_one, Nat.cast_zero]
  interval_cases r <;> interval_cases n <;> simp only [factor, Nat.reduceEqDiff, reduceIte] <;> ring
lemma pl_dT (c : Arr) (i) : pl (fun l => dT c i l) t = ∑ l ∈ rg angular, l * c i l * (2 * t - 1) ^ (l - 1) :=
  sum_down _ (fun l => l * c i l) _ (by simp)
lemma ev_euler (n : ℕ) (c : Arr) : ev b (fun i l => (n + l : ℕ) * c i l) x t = n * ev b c x t + (2 * t - 1) * ev b (dT c) x t := by
  simp only [ev, pl_dT]; simp only [pl, Finset.sum_mul, Finset.mul_sum, ← Finset.sum_add_distrib]
  --> ⊢ ∑ x_1 ∈ rg (size b), ∑ i ∈ rg angular, ↑(n + i) * c x_1 i * (2 * t - 1) ^ i * bas b x_1 x = ∑ x_1 ∈ rg (size b), ∑ x_2 ∈ rg angular, (↑n * (c x_1 x_2 * (2 * t - 1) ^ x_2 * bas b x_1 x) + (2 * t - 1) * (↑x_2 * c x_1 x_2 * (2 * t - 1) ^ (x_2 - 1) * bas b x_1 x))
  refine Finset.sum_congr rfl fun i _ => Finset.sum_congr rfl fun l _ => ?_
  --> i : ℕ;  x✝¹ : i ∈ rg (size b);  l : ℕ;  x✝ : l ∈ rg angular
  --> ⊢ ↑(n + l) * c i l * (2 * t - 1) ^ l * bas b i x = ↑n * (c i l * (2 * t - 1) ^ l * bas b i x) + (2 * t - 1) * (↑l * c i l * (2 * t - 1) ^ (l - 1) * bas b i x)
  cases l <;> simp <;> ring
lemma ev_smooth (c : Arr) (h : b = 0 → 0 < x) : ContDiffAt ℝ 1 (fun p : ℝ × ℝ => ev b c p.1 p.2) (x, t) := by
  unfold ev pl bas; split_ifs with e
  --> e : b = 0
  --> ⊢ ContDiffAt ℝ 1 (fun p => ∑ x ∈ rg (size b), (∑ l ∈ rg angular, (fun l => c x l) l * (2 * p.2 - 1) ^ l) * (p.1 ^ power b x * rexp (rate b (chain b x) * log p.1))) (x, t)
  · have := (h e).ne'; /-> this : x ≠ 0 -/ fun_prop (disch := assumption)
  --> e : ¬b = 0
  --> ⊢ ContDiffAt ℝ 1 (fun p => ∑ x ∈ rg (size b), (∑ l ∈ rg angular, (fun l => c x l) l * (2 * p.2 - 1) ^ l) * (p.1 ^ power b x * rexp (rate b (chain b x) * -p.1))) (x, t)
  · fun_prop

def span (b : ℕ) : Set ℝ := if b = 0 then Ioo 0 1 else Ioi 0
def dom (b : ℕ) : Set (ℝ × ℝ) := span b ×ˢ Ioo 0 1
lemma int_angle (n : ℕ) : HI (volume.restrict (Ioo 0 1)) (fun t : ℝ => (2 * t - 1) ^ n) (if n % 2 = 0 then 1 / (n + 1 : ℕ) else 0) := by
  refine ⟨(Continuous.integrableOn_Icc (by fun_prop)).mono_set Ioo_subset_Icc_self, ?_⟩
  --> ⊢ ∫ (x : ℝ) in Ioo 0 1, (fun t => (2 * t - 1) ^ n) x = if n % 2 = 0 then 1 / ↑(n + 1) else 0
  rw [← integral_Ioc_eq_integral_Ioo, ← intervalIntegral.integral_of_le zero_le_one,
    intervalIntegral.integral_comp_mul_sub (fun u : ℝ => u ^ n) two_ne_zero, integral_pow]
  --> ⊢ 2⁻¹ • (((2 * 1 - 1) ^ (n + 1) - (2 * 0 - 1) ^ (n + 1)) / (↑n + 1)) = if n % 2 = 0 then 1 / ↑(n + 1) else 0
  rcases n.even_or_odd with e | e
  --> e : Even n
  · rw [if_pos (Nat.even_iff.1 e)]; norm_num [pow_succ, e.neg_one_pow]; /-> ⊢ 1 / 2 * (2 / (↑n + 1)) = (↑n + 1)⁻¹ -/ field_simp
  --> e : Odd n
  · rw [if_neg (by simp [Nat.odd_iff.1 e])]; /-> ⊢ 2⁻¹ • (((2 * 1 - 1) ^ (n + 1) - (2 * 0 - 1) ^ (n + 1)) / (↑n + 1)) = 0 -/ norm_num [pow_succ, e.neg_one_pow]

variable (B : BasisFacts)
include B
lemma room_shift (hb : b < 2) {i} (hi : i < (size b)) (p) (h : p ≤ room b i) :
    i + p < (size b) ∧ room b i = room b (i + p) + p ∧ ∀ x, bas b (i + p) x = x ^ p * bas b i x := by
  induction p with
  --> h : 0 ≤ room b i
  --> ⊢ i + 0 < size b ∧ room b i = room b (i + 0) + 0 ∧ ∀ (x : ℝ), bas b (i + 0) x = x ^ 0 * bas b i x
  | zero => simpa
  | succ p ih =>
    --> ih : p ≤ room b i → i + p < size b ∧ room b i = room b (i + p) + p ∧ ∀ (x : ℝ), bas b (i + p) x = x ^ p * bas b i x
    --> h : p + 1 ≤ room b i
    --> ⊢ i + (p + 1) < size b ∧ room b i = room b (i + (p + 1)) + (p + 1) ∧ ∀ (x : ℝ), bas b (i + (p + 1)) x = x ^ (p + 1) * bas b i x
    obtain ⟨a, c, d⟩ := ih (by omega)
    --> a : i + p < size b;  c : room b i = room b (i + p) + p
    --> d : ∀ (x : ℝ), bas b (i + p) x = x ^ p * bas b i x
    obtain ⟨e, f, g, k⟩ := ((B.2.2 b hb).2 _ a).2.2.resolve_left (by omega)
    --> e : i + p + 1 < size b;  f : chain b (i + p + 1) = chain b (i + p)
    --> g : power b (i + p + 1) = power b (i + p) + 1;  k : room b (i + p) = room b (i + p + 1) + 1
    rw [← add_assoc]
    --> ⊢ i + p + 1 < size b ∧ room b i = room b (i + p + 1) + (p + 1) ∧ ∀ (x : ℝ), bas b (i + p + 1) x = x ^ (p + 1) * bas b i x
    refine ⟨e, by omega, fun x => ?_⟩
    --> x : ℝ
    rw [pow_succ', mul_assoc, ← d, bas, bas, f, g]; /-> ⊢ x ^ (power b (i + p) + 1) * rexp (rate b (chain b (i + p)) * if b = 0 then log x else -x) = x * (x ^ power b (i + p) * rexp (rate b (chain b (i + p)) * if b = 0 then log x else -x)) -/ ring
lemma room_back (hb : b < 2) {i} (hi : i + 1 < (size b)) (h : power b (i + 1) ≠ 0) :
    chain b (i + 1) = chain b i ∧ power b (i + 1) = power b i + 1 ∧ room b i = room b (i + 1) + 1 :=
  (((B.2.2 b hb).2 i (by omega)).2.2.resolve_left (((B.2.2 b hb).2 _ hi).2.1.resolve_left h).2.ne').2
lemma power_zero (hb : b < 2) : power b 0 = 0 := ((B.2.2 b hb).2 0 (B.1 b hb)).2.1.resolve_right (by simp)
lemma Sup.conv (hb : b < 2) (h : Sup b (k + 2) c) (r n) : Sup b k (conv r n c) := fun i hi l e => by
  --> ⊢ TwoCentre.conv r n c i l = 0
  refine Finset.sum_eq_zero fun p hp => Finset.sum_eq_zero fun q hq => ?_
  --> p : ℕ;  hp : p ∈ rg 3;  q : ℕ;  hq : q ∈ rg 3
  --> ⊢ (stencil r n p q * if p ≤ i ∧ q ≤ l then c (i - p) (l - q) else 0) = 0
  simp only [Finset.mem_range] at hp hq
  --> hp : p < 3;  hq : q < 3
  split_ifs with a
  --> a : p ≤ i ∧ q ≤ l  ⊢ stencil r n p q * c (i - p) (l - q) = 0
  · rw [h _ (by omega), mul_zero]
    --> ⊢ room b (i - p) < k + 2 ∨ angular ≤ l - q + (k + 2)
    by_contra! n
    --> n : k + 2 ≤ room b (i - p) ∧ l - q + (k + 2) < angular  ⊢ False
    have := (room_shift B hb (i := i - p) (by omega) p (by omega)).2.1
    --> this : room b (i - p) = room b (i - p + p) + p
    rw [Nat.sub_add_cancel a.1] at this; /-> this : room b (i - p) = room b i + p -/ omega
  --> a : ¬(p ≤ i ∧ q ≤ l)  ⊢ stencil r n p q * 0 = 0
  · simp
lemma ev_conv (hr : r < 3) (h : Sup (r / 2) 2 c) (n) (hn : n < 9) : ev (r / 2) (conv r n c) x t = factor r n x t * ev (r / 2) c x t := by
  unfold conv
  --> ⊢ ev (r / 2) (fun i l => ∑ p ∈ rg 3, ∑ q ∈ rg 3, stencil r n p q * if p ≤ i ∧ q ≤ l then c (i - p) (l - q) else 0) x t = factor r n x t * ev (r / 2) c x t
  simp only [← stencil_eq hr hn, ev_sum, ev_mul, Finset.sum_mul, mul_assoc]
  --> ⊢ ∑ x_1 ∈ rg 3, ∑ x_2 ∈ rg 3, stencil r n x_1 x_2 * ev (r / 2) (fun i l => if x_1 ≤ i ∧ x_2 ≤ l then c (i - x_1) (l - x_2) else 0) x t = ∑ x_1 ∈ rg 3, ∑ x_2 ∈ rg 3, stencil r n x_1 x_2 * (x ^ x_1 * ((2 * t - 1) ^ x_2 * ev (r / 2) c x t))
  refine Finset.sum_congr rfl fun p hp => Finset.sum_congr rfl fun q hq => congrArg _ ?_
  --> p : ℕ;  hp : p ∈ rg 3;  q : ℕ;  hq : q ∈ rg 3
  --> ⊢ ev (r / 2) (fun i l => if p ≤ i ∧ q ≤ l then c (i - p) (l - q) else 0) x t = x ^ p * ((2 * t - 1) ^ q * ev (r / 2) c x t)
  simp only [Finset.mem_range] at hp hq
  --> hp : p < 3;  hq : q < 3
  have z (i) (hi : i < size (r / 2)) (e : ¬p ≤ room (r / 2) i) : pl (c i) t = 0 := by simp [pl, fun l => h i hi l (.inl (by omega))]
  have R {i} := room_shift B (b := r / 2) (by omega) (i := i)
  --> R : ∀ {i : ℕ}, i < size (r / 2) → ∀ p ≤ room (r / 2) i, i + p < size (r / 2) ∧ room (r / 2) i = room (r / 2) (i + p) + p ∧ ∀ (x : ℝ), bas (r / 2) (i + p) x = x ^ p * bas (r / 2) i x
  trans ∑ i ∈ rg (size (r / 2)), (if p ≤ i then pl (c (i - p)) t else 0) * ((2 * t - 1) ^ q * bas (r / 2) i x)
  --> ⊢ … = ∑ i ∈ rg (size (r / 2)), (if p ≤ i then pl (c (i - p)) t else 0) * ((2 * t - 1) ^ q * bas (r / 2) i x)
  · refine Finset.sum_congr rfl fun i hi => ?_
    --> i : ℕ;  hi : i ∈ rg (size (r / 2))  ⊢ pl (fun l => … i l) t * bas (r / 2) i x = …
    have := Finset.mem_range.1 hi
    --> this : i < size (r / 2)
    by_cases a : p ≤ i <;> simp only [a, true_and, false_and, if_true, if_false, pl_zero, zero_mul]
    --> a : p ≤ i
    --> ⊢ pl (fun l => if q ≤ l then c (i - p) (l - q) else 0) t * bas (r / 2) i x = pl (c (i - p)) t * ((2 * t - 1) ^ q * bas (r / 2) i x)
    rw [pl, sum_shift _ q (c (i - p)) _ fun l _ _ => h _ (by omega) _ (by omega)]
    --> ⊢ (∑ i_1 ∈ rg angular, c (i - p) i_1 * (2 * t - 1) ^ (i_1 + q)) * bas (r / 2) i x = …
    simp only [pl, pow_add, Finset.sum_mul, mul_assoc]
  --> ⊢ ∑ i ∈ rg (size (r / 2)), (if p ≤ i then pl (c (i - p)) t else 0) * ((2 * t - 1) ^ q * bas (r / 2) i x) = …
  rw [sum_shift _ p (fun i => pl (c i) t) _ fun i a e => z i a fun l => by have := (R a p l).1; omega, ev, Finset.mul_sum, Finset.mul_sum]
  --> ⊢ ∑ i ∈ rg (size (r / 2)), pl (c i) t * ((2 * t - 1) ^ q * bas (r / 2) (i + p) x) = ∑ i ∈ rg (size (r / 2)), x ^ p * ((2 * t - 1) ^ q * (pl (fun l => c i l) t * bas (r / 2) i x))
  refine Finset.sum_congr rfl fun i hi => ?_
  --> i : ℕ;  hi : i ∈ rg (size (r / 2))
  --> ⊢ pl (c i) t * ((2 * t - 1) ^ q * bas (r / 2) (i + p) x) = x ^ p * ((2 * t - 1) ^ q * (pl (fun l => c i l) t * bas (r / 2) i x))
  by_cases l : p ≤ room (r / 2) i
  --> l : p ≤ room (r / 2) i
  · rw [(R (Finset.mem_range.1 hi) p l).2.2]; /-> ⊢ pl (c i) t * ((2 * t - 1) ^ q * (x ^ p * bas (r / 2) i x)) = … -/ ring
  --> l : ¬p ≤ room (r / 2) i
  · simp [z i (Finset.mem_range.1 hi) l]
omit B in
lemma Sup.dT (h : Sup b k c) : Sup b k (dT c) := fun i hi l e => by simp [TwoCentre.dT, h i hi (l + 1) (by omega)]
lemma Sup.dX (hb : b < 2) (h : Sup b k c) : Sup b k (dX b c) := fun i hi l e => by
  --> ⊢ TwoCentre.dX b c i l = 0
  simp only [TwoCentre.dX, h i hi l e]; split_ifs with _ a <;> simp
  --> _ : ¬b = 0;  a : i + 1 < size b  ⊢ power b (i + 1) = 0 ∨ c (i + 1) l = 0
  exact or_iff_not_imp_left.2 fun n => h _ a _ (by have := room_back B hb a n; /-> n : ¬power b (i + 1) = 0;  this : chain b (i + 1) = chain b i ∧ power b (i + 1) = power b i + 1 ∧ room b i = room b (i + 1) + 1  ⊢ room b (i + 1) < k ∨ angular ≤ l + k -/ omega)
lemma ev_deriv (hb : b < 2) (c : Arr) {X T : ℝ × ℝ → ℝ} {X' T' p} (dx : HasFDerivAt X X' p) (dt : HasFDerivAt T T' p) (h : b = 0 → 0 < X p) :
    HasFDerivAt (𝕜 := ℝ) (fun p => ev b c (X p) (T p))
      ((ev b (dX b c) (X p) (T p) / if b = 0 then X p else 1) • X' + (2 * ev b (dT c) (X p) (T p)) • T') p := by
  have d1 (i) : HasDerivAt (pl (c i)) (2 * pl (fun l => dT c i l) (T p)) (T p) := by
    refine (HasDerivAt.fun_sum fun l _ => ((((hasDerivAt_id' _).const_mul 2).sub_const 1).fun_pow l).const_mul (c i l)).congr_deriv ?_
    --> ⊢ ∑ i_1 ∈ rg angular, c i i_1 * (↑i_1 * (2 * T p - 1) ^ (i_1 - 1) * (2 * 1)) = 2 * pl (fun l => dT c i l) (T p)
    rw [pl_dT, Finset.mul_sum]; /-> ⊢ … = ∑ i_1 ∈ rg angular, 2 * (↑i_1 * c i i_1 * (2 * T p - 1) ^ (i_1 - 1)) -/ exact Finset.sum_congr rfl fun _ _ => by ring
  have d0 : HasDerivAt (fun x => if b = 0 then log x else -x) (if b = 0 then (X p)⁻¹ else -1) (X p) := by
    split_ifs with e
    --> e : b = 0  ⊢ HasDerivAt (fun x => log x) (X p)⁻¹ (X p)
    exacts [hasDerivAt_log (h e).ne', hasDerivAt_neg' _]
  have d2 (i) : HasDerivAt (bas b i) _ (X p) := (hasDerivAt_pow (power b i) _).fun_mul (d0.const_mul (rate b (chain b i))).exp
  --> d2 : ∀ (i : ℕ), HasDerivAt (bas b i) (↑(power b i) * X p ^ (power b i - 1) * rexp (rate b (chain b i) * if b = 0 then log (X p) else -X p) + X p ^ power b i * (rexp (rate b (chain b i) * if b = 0 then log (X p) else -X p) * (rate b (chain b i) * if b = 0 then (X p)⁻¹ else -1))) (X p)
  refine (HasFDerivAt.fun_sum fun i _ => ((d1 i).comp_hasFDerivAt p dt).fun_mul ((d2 i).comp_hasFDerivAt p dx)).congr_fderiv ?_
  --> ⊢ ∑ i ∈ rg (size b), ((pl (c i) ∘ T) p • (↑(power b i) * X p ^ (power b i - 1) * rexp (rate b (chain b i) * if b = 0 then log (X p) else -X p) + X p ^ power b i * (rexp (rate b (chain b i) * if b = 0 then log (X p) else -X p) * (rate b (chain b i) * if b = 0 then (X p)⁻¹ else -1))) • X' + (bas b i ∘ X) p • (2 * pl (fun l => dT c i l) (T p)) • T') = … + (2 * ev b (dT c) (X p) (T p)) • T'
  simp only [Finset.sum_add_distrib, smul_smul, ← Finset.sum_smul, Function.comp]
  --> ⊢ (∑ i ∈ rg (size b), pl (c i) (T p) * …) • X' + (∑ i ∈ rg (size b), bas b i (X p) * (2 * pl (fun l => dT c i l) (T p))) • T' = …
  congr 2
  --> ⊢ ∑ i ∈ rg (size b), … = ev b (dX b c) (X p) (T p) / if b = 0 then X p else 1
  · by_cases e : b = 0
    --> e : b = 0
    · have := h e
      --> this : 0 < X p
      simp only [ev, dX, bas, if_pos e, pl_mul, Finset.sum_div]
      --> ⊢ ∑ x ∈ rg (size b), pl (c x) (T p) * (↑(power b x) * X p ^ (power b x - 1) * rexp (rate b (chain b x) * log (X p)) + X p ^ power b x * (rexp (rate b (chain b x) * log (X p)) * (rate b (chain b x) * (X p)⁻¹))) = ∑ i ∈ rg (size b), (↑(power b i) + rate b (chain b i)) * pl (c i) (T p) * (X p ^ power b i * rexp (rate b (chain b i) * log (X p))) / X p
      refine Finset.sum_congr rfl fun i _ => ?_
      --> i : ℕ;  x✝ : i ∈ rg (size b)
      --> ⊢ pl (c i) (T p) * (↑(power b i) * X p ^ (power b i - 1) * … + X p ^ power b i * (rexp (rate b (chain b i) * log (X p)) * (rate b (chain b i) * (X p)⁻¹))) = (↑(power b i) + rate b (chain b i)) * pl (c i) (T p) * (X p ^ power b i * rexp (rate b (chain b i) * log (X p))) / X p
      cases power b i <;> simp only [Nat.add_sub_cancel, Nat.cast_zero] <;> field_simp <;> ring
    --> e : ¬b = 0
    have this (i : ℕ) : pl (fun l => if i + 1 < (size b) then power b (i + 1) * c (i + 1) l else 0) (T p) =
        if i + 1 < (size b) then power b (i + 1) * pl (c (i + 1)) (T p) else 0 := by split_ifs <;> simp [pl_mul, pl_zero]
    simp only [ev, dX, if_neg e, div_one, pl_sub, pl_mul, this, sub_mul, Finset.sum_sub_distrib]
    --> ⊢ ∑ x ∈ rg (size b), pl (c x) (T p) * (↑(power b x) * X p ^ (power b x - 1) * rexp (rate b (chain b x) * -X p) + X p ^ power b x * (rexp (rate b (chain b x) * -X p) * (rate b (chain b x) * -1))) = ∑ x ∈ rg (size b), (if x + 1 < size b then ↑(power b (x + 1)) * pl (c (x + 1)) (T p) else 0) * bas b x (X p) - ∑ x ∈ rg (size b), rate b (chain b x) * pl (c x) (T p) * bas b x (X p)
    rw [sum_down _ (fun i => power b i * pl (c i) (T p)) _ (by simp [power_zero B hb]), ← Finset.sum_sub_distrib]
    --> ⊢ … = ∑ x ∈ rg (size b), (↑(power b x) * pl (c x) (T p) * bas b (x - 1) (X p) - …)
    refine Finset.sum_congr rfl fun i hi => ?_
    --> i : ℕ;  hi : i ∈ rg (size b)
    --> ⊢ pl (c i) (T p) * (↑(power b i) * X p ^ (power b i - 1) * rexp (rate b (chain b i) * -X p) + X p ^ power b i * (rexp (rate b (chain b i) * -X p) * (rate b (chain b i) * -1))) = ↑(power b i) * pl (c i) (T p) * bas b (i - 1) (X p) - rate b (chain b i) * pl (c i) (T p) * bas b i (X p)
    by_cases z : power b i = 0
    --> z : power b i = 0
    · simp only [bas, z, if_neg e, Nat.cast_zero]; /-> ⊢ pl (c i) (T p) * (0 * X p ^ (0 - 1) * rexp (rate b (chain b i) * -X p) + X p ^ 0 * …) = 0 * pl (c i) (T p) * (X p ^ power b (i - 1) * rexp (rate b (chain b (i - 1)) * -X p)) - rate b (chain b i) * pl (c i) (T p) * (X p ^ 0 * rexp (rate b (chain b i) * -X p)) -/ ring
    --> z : ¬power b i = 0
    obtain _ | i := i
    --> hi : 0 ∈ rg (size b);  z : ¬power b 0 = 0
    --> ⊢ pl (c 0) (T p) * (↑(power b 0) * X p ^ (power b 0 - 1) * rexp (rate b (chain b 0) * -X p) + X p ^ power b 0 * (rexp (rate b (chain b 0) * -X p) * (rate b (chain b 0) * -1))) = ↑(power b 0) * pl (c 0) (T p) * bas b (0 - 1) (X p) - rate b (chain b 0) * pl (c 0) (T p) * bas b 0 (X p)
    · exact (z (power_zero B hb)).elim
    --> hi : i + 1 ∈ rg (size b);  z : ¬power b (i + 1) = 0
    --> ⊢ pl (c (i + 1)) (T p) * (↑(power b (i + 1)) * X p ^ (power b (i + 1) - 1) * rexp (rate b (chain b (i + 1)) * -X p) + X p ^ power b (i + 1) * (rexp (rate b (chain b (i + 1)) * -X p) * (rate b (chain b (i + 1)) * -1))) = ↑(power b (i + 1)) * pl (c (i + 1)) (T p) * bas b (i + 1 - 1) (X p) - rate b (chain b (i + 1)) * pl (c (i + 1)) (T p) * bas b (i + 1) (X p)
    obtain ⟨u, v, -⟩ := room_back B hb (Finset.mem_range.1 hi) z
    --> u : chain b (i + 1) = chain b i;  v : power b (i + 1) = power b i + 1
    simp only [bas, if_neg e, u, v, Nat.add_sub_cancel]; /-> ⊢ pl (c (i + 1)) (T p) * (↑(power b i + 1) * X p ^ power b i * rexp (rate b (chain b i) * -X p) + X p ^ (power b i + 1) * (rexp (rate b (chain b i) * -X p) * (rate b (chain b i) * -1))) = ↑(power b i + 1) * pl (c (i + 1)) (T p) * (X p ^ power b i * rexp (rate b (chain b i) * -X p)) - rate b (chain b i) * pl (c (i + 1)) (T p) * (X p ^ (power b i + 1) * rexp (rate b (chain b i) * -X p)) -/ ring
  --> ⊢ ∑ i ∈ rg (size b), bas b i (X p) * (2 * pl (fun l => dT c i l) (T p)) = 2 * ev b (dT c) (X p) (T p)
  · rw [ev, Finset.mul_sum]; /-> ⊢ … = ∑ i ∈ rg (size b), 2 * (pl (fun l => dT c i l) (T p) * bas b i (X p)) -/ exact Finset.sum_congr rfl fun _ _ => by ring

lemma int_radial (hb : b < 2) {i k} (hi : i < (size b)) (hk : k < (size b)) :
    HI (volume.restrict (span b)) (fun x => bas b i x * bas b k x) (moment b i k) := by
  have p := add_lt_add ((B.2.2 b hb).2 i hi).1 ((B.2.2 b hb).2 k hk).1
  --> p : ((if b = 0 then -1 else 0) + if b = 0 then -1 else 0) < 2 * rate b (chain b i) + 2 * rate b (chain b k)
  have this (x : ℝ) : bas b i x * bas b k x = x ^ (power b i + power b k) *
      exp ((rate b (chain b i) + rate b (chain b k)) * if b = 0 then log x else -x) := by simp only [bas, add_mul, exp_add]; /-> ⊢ x ^ power b i * rexp (rate b (chain b i) * if b = 0 then log x else -x) * (x ^ power b k * rexp (rate b (chain b k) * if b = 0 then log x else -x)) = x ^ (power b i + power b k) * (rexp (rate b (chain b i) * if b = 0 then log x else -x) * rexp (rate b (chain b k) * if b = 0 then log x else -x)) -/ ring
  simp only [this, moment, span]
  --> ⊢ HI (volume.restrict (if b = 0 then Ioo 0 1 else Ioi 0)) (fun x => x ^ (power b i + power b k) * rexp ((rate b (chain b i) + rate b (chain b k)) * if b = 0 then log x else -x)) (if b = 0 then 1 / (↑(power b i + power b k) + (rate b (chain b i) + rate b (chain b k)) + 1) else ↑(power b i + power b k).factorial / (rate b (chain b i) + rate b (chain b k)) ^ (power b i + power b k + 1))
  rw [← mul_add] at p
  --> p : ((if b = 0 then -1 else 0) + if b = 0 then -1 else 0) < 2 * (rate b (chain b i) + rate b (chain b k))
  generalize power b i + power b k = n; generalize rate b (chain b i) + rate b (chain b k) = z at p ⊢
  --> n : ℕ;  z : ℝ;  p : ((if b = 0 then -1 else 0) + if b = 0 then -1 else 0) < 2 * z
  --> ⊢ HI … (fun x => x ^ n * rexp (z * if b = 0 then log x else -x)) (if b = 0 then 1 / (↑n + z + 1) else ↑n.factorial / z ^ (n + 1))
  split_ifs at p ⊢
  --> h✝ : b = 0;  p : -1 + -1 < 2 * z
  --> ⊢ HI (volume.restrict (Ioo 0 1)) (fun x => x ^ n * rexp (z * log x)) (1 / (↑n + z + 1))
  · have l : -1 < n + z := by linarith [n.cast_nonneg (α := ℝ)]
    refine HI.congr_ae (f := fun x : ℝ => x ^ (n + z)) ⟨(intervalIntegral.integrableOn_Ioo_rpow_iff one_pos).2 l, ?_⟩
      (ae_restrict_of_forall_mem measurableSet_Ioo fun x h => by rw [rpow_add h.1, rpow_natCast, rpow_def_of_pos h.1, mul_comm z])
    --> ⊢ ∫ (x : ℝ) in Ioo 0 1, (fun x => x ^ (↑n + z)) x ∂volume = 1 / (↑n + z + 1)
    rw [← integral_Ioc_eq_integral_Ioo, ← intervalIntegral.integral_of_le zero_le_one, integral_rpow (.inl l), zero_rpow (by linarith)]; /-> ⊢ (1 ^ (↑n + z + 1) - 0) / (↑n + z + 1) = 1 / (↑n + z + 1) -/ simp
  --> h✝ : ¬b = 0;  p : 0 + 0 < 2 * z
  --> ⊢ HI (volume.restrict (Ioi 0)) (fun x => x ^ n * rexp (z * -x)) (↑n.factorial / z ^ (n + 1))
  · have l : 0 < z := by linarith
    have : ∫ x in Ioi (0 : ℝ), x ^ n * exp (z * -x) = n.factorial / z ^ (n + 1) := by
      have := integral_rpow_mul_exp_neg_mul_Ioi (a := n + 1) (by positivity) l
      --> this : ∫ (t : ℝ) in Ioi 0, t ^ (↑n + 1 - 1) * rexp (-(z * t)) = (1 / z) ^ (↑n + 1) * Gamma (↑n + 1)
      rw [Gamma_nat_eq_factorial, add_sub_cancel_right, ← Nat.cast_succ] at this
      --> this : ∫ (t : ℝ) in Ioi 0, t ^ ↑n * rexp (-(z * t)) = (1 / z) ^ ↑n.succ * ↑n.factorial
      simp only [rpow_natCast] at this
      --> this : ∫ (t : ℝ) in Ioi 0, t ^ n * rexp (-(z * t)) = (1 / z) ^ n.succ * ↑n.factorial
      simpa [div_eq_inv_mul] using this
    exact ⟨.of_integral_ne_zero (by rw [this]; positivity), this⟩
lemma int_pair (hb : b < 2) (c d : Arr) : HI (volume.restrict (dom b)) (fun p => ev b c p.1 p.2 * ev b d p.1 p.2)
    (∑ i ∈ rg (size b), ∑ l ∈ rg angular, c i l * ∑ n ∈ rg angular,
      if (l + n) % 2 = 0 then (∑ k ∈ rg (size b), moment b i k * d k n) / (l + n + 1 : ℕ) else 0) := by
  have one {i k} (hi : i ∈ rg (size b)) (hk : k ∈ rg (size b)) (n : ℕ) : HI (volume.restrict (dom b))
      (fun p => bas b i p.1 * bas b k p.1 * (2 * p.2 - 1) ^ n) (moment b i k * if n % 2 = 0 then (1 : ℝ) / (n + 1 : ℕ) else 0) := by
    have a := int_radial B hb (Finset.mem_range.1 hi) (Finset.mem_range.1 hk)
    --> a : HI (volume.restrict (span b)) (fun x => bas b i x * bas b k x) (moment b i k)
    rw [dom, Measure.volume_eq_prod, ← Measure.prod_restrict, ← a.2, ← (int_angle n).2]
    --> ⊢ HI ((volume.restrict (span b)).prod (volume.restrict (Ioo 0 1))) … ((∫ (x : ℝ) in span b, (fun x => bas b i x * bas b k x) x) * ∫ (x : ℝ) in Ioo 0 1, (fun t => (2 * t - 1) ^ n) x)
    exact ⟨a.1.mul_prod (int_angle n).1, integral_prod_mul (fun x => bas b i x * bas b k x) fun t : ℝ => (2 * t - 1) ^ n⟩
  refine ((HI.sum _ fun i hi => HI.sum (rg angular) fun l _ => (HI.sum (rg angular) fun n _ => HI.sum _ fun k hk =>
    (one hi hk (l + n)).mul (d k n)).mul (c i l)).congr fun p => ?_).val ?_
  --> p : ℝ × ℝ
  --> ⊢ ∑ i ∈ rg (size b), ∑ i_1 ∈ rg angular, c i i_1 * ∑ i_2 ∈ rg angular, ∑ i_3 ∈ rg (size b), d i_3 i_2 * (bas b i p.1 * bas b i_3 p.1 * (2 * p.2 - 1) ^ (i_1 + i_2)) = ev b c p.1 p.2 * ev b d p.1 p.2
  · rw [ev]; simp only [pl, Finset.sum_mul]
    --> ⊢ … = ∑ x ∈ rg (size b), ∑ i ∈ rg angular, c x i * (2 * p.2 - 1) ^ i * bas b x p.1 * ev b d p.1 p.2
    refine Finset.sum_congr rfl fun i _ => Finset.sum_congr rfl fun l _ => ?_
    --> i : ℕ;  x✝¹ : i ∈ rg (size b);  l : ℕ;  x✝ : l ∈ rg angular
    --> ⊢ c i l * ∑ i_1 ∈ rg angular, ∑ i_2 ∈ rg (size b), d i_2 i_1 * (bas b i p.1 * bas b i_2 p.1 * (2 * p.2 - 1) ^ (l + i_1)) = c i l * (2 * p.2 - 1) ^ l * bas b i p.1 * ev b d p.1 p.2
    rw [Finset.sum_comm]; simp only [ev, pl, Finset.sum_mul, Finset.mul_sum]
    --> ⊢ ∑ x ∈ rg (size b), ∑ i_1 ∈ rg angular, c i l * (d x i_1 * (bas b i p.1 * bas b x p.1 * (2 * p.2 - 1) ^ (l + i_1))) = ∑ x ∈ rg (size b), ∑ i_1 ∈ rg angular, … * (d x i_1 * (2 * p.2 - 1) ^ i_1 * bas b x p.1)
    exact Finset.sum_congr rfl fun _ _ => Finset.sum_congr rfl fun _ _ => by ring
  --> ⊢ ∑ i ∈ rg (size b), ∑ i_1 ∈ rg angular, c i i_1 * ∑ i_2 ∈ rg angular, ∑ i_3 ∈ rg (size b), d i_3 i_2 * (moment b i i_3 * if (i_1 + i_2) % 2 = 0 then 1 / ↑(i_1 + i_2 + 1) else 0) = ∑ i ∈ rg (size b), …
  · refine Finset.sum_congr rfl fun i _ => Finset.sum_congr rfl fun l _ => congrArg _ (Finset.sum_congr rfl fun n _ => ?_)
    --> i : ℕ;  x✝² : i ∈ rg (size b);  l : ℕ;  x✝¹ : l ∈ rg angular;  n : ℕ;  x✝ : n ∈ rg angular
    --> ⊢ ∑ i_1 ∈ rg (size b), d i_1 n * (moment b i i_1 * if (l + n) % 2 = 0 then 1 / ↑(l + n + 1) else 0) = …
    split_ifs
    --> h✝ : (l + n) % 2 = 0  ⊢ ∑ x ∈ rg (size b), d x n * (moment b i x * (1 / ↑(l + n + 1))) = …
    · rw [Finset.sum_div]; /-> ⊢ … = ∑ i_1 ∈ rg (size b), moment b i i_1 * d i_1 n / ↑(l + n + 1) -/ exact Finset.sum_congr rfl fun _ _ => by ring
    --> h✝ : ¬(l + n) % 2 = 0  ⊢ ∑ x ∈ rg (size b), d x n * (moment b i x * 0) = 0
    · simp
end

/-! ## The arrays of the trial spinor -/
section
open Numerics
local notation "rg" => Finset.range
/-- Component `c` of trial spinor `j` on patch `r` (`d = 0`), and its derivatives by `a` and `y`, times powers of the scale. -/
def jet (j r c d : ℕ) : ℝ → ℝ → ℝ := ev (r / 2) (coefJet j r c d)
def res (j r c : ℕ) : ℝ → ℝ → ℝ := ev (r / 2) (resid j r c)
variable (B : BasisFacts) {r : ℕ} (j : ℕ)
include B
lemma sup_coef (hr : r < 3) (c) : Sup (r / 2) 6 (coef j r c) := fun i hi l e => by
  --> ⊢ coef j r c i l = 0
  have a := (B.2.2 (r / 2) (by omega)).1
  --> a : 6 ≤ room (r / 2) 0
  have b := B.2.1
  --> b : 6 < angular
  have m (r i l) (e : room (r / 2) i < 6 ∨ angular ≤ l + 6) : masked j r c i l = 0 := if_neg (by omega)
  rcases e with e | e
  --> e : room (r / 2) i < 6
  · have : i ≠ 0 := by rintro rfl; /-> hi : 0 < size (r / 2);  e : room (r / 2) 0 < 6  ⊢ False -/ omega
    simp [coef, topped, topFix, this, m, e]
  --> e : angular ≤ l + 6
  · have : l ≠ 0 := by omega
    simp [coef, topped, rimFix, rim, this, m, e]
lemma sup_jet (hr : r < 3) (c d) : Sup (r / 2) 6 (coefJet j r c d) := fun i hi l e => by
  --> ⊢ coefJet j r c d i l = 0
  have s := sup_coef B j hr c
  --> s : Sup (r / 2) 6 (coef j r c)
  have a : coefT j r c i l = 0 := s.dT i hi l e
  have b : coefX j r c i l = 0 := s.dX B (by omega) i hi l e
  simp [coefJet, coefS, a, b, s i hi l e]
lemma sup_times (hr : r < 3) (n c d) : Sup (r / 2) 4 (coefTimes j r n c d) := (sup_jet B j hr c d).conv B (by omega) r n
lemma ev_times (hr : r < 3) (n) (hn : n < 9) (c d x t) : ev (r / 2) (coefTimes j r n c d) x t = factor r n x t * jet j r c d x t :=
  ev_conv B hr (sup_jet B j hr c d).mono n hn
lemma sup_P (hr : r < 3) (c) : Sup (r / 2) 4 (coefP j r c) := fun i hi l e => by
  --> ⊢ coefP j r c i l = 0
  simp [coefP, fun n c d => sup_times B j hr n c d i hi l e]
lemma sup_resid (hr : r < 3) (c) : Sup (r / 2) 2 (resid j r c) := fun i hi l e => by
  --> ⊢ resid j r c i l = 0
  have a := (B.2.2 (r / 2) (by omega)).1
  --> a : 6 ≤ room (r / 2) 0
  have b := B.2.1
  --> b : 6 < angular
  have p (c) := (sup_P B j hr c).conv B (k := 2) (by omega) r 5 i hi l e
  --> p : ∀ (c : ℕ), conv r 5 (coefP j r c) i l = 0
  simp only [conv] at p
  --> p : ∀ (c : ℕ), (∑ p ∈ rg 3, ∑ q ∈ rg 3, stencil r 5 p q * if p ≤ i ∧ q ≤ l then coefP j r c (i - p) (l - q) else 0) = 0
  simp only [resid, coefDirac, coefZ, p, fun c => sup_P B j hr c i hi l (by omega), fun n c d => sup_times B j hr n c d i hi l (by omega)]
  --> ⊢ (if c = 4 then if i = 0 then if l = 0 then simple j r else 0 else 0 else ((if c < 2 then -1 else 1) * if c % 2 = 1 then 0 - (0 - 0) else 0 - 0 + 2 * 0 + 0) - (if c < 2 then level j else 2 * mass + level j) * 0 - 2 * nu * 0) = 0
  simp; rintro _ rfl rfl; /-> a✝ : c = 4;  hi : 0 < size (r / 2);  e : room (r / 2) 0 < 2 ∨ angular ≤ 0 + 2;  p : ∀ (c : ℕ), (∑ p ∈ rg 3, ∑ q ∈ rg 3, stencil r 5 p q * if p ≤ 0 ∧ q ≤ 0 then coefP j r c (0 - p) (0 - q) else 0) = 0  ⊢ simple j r = 0 -/ omega
lemma res_eq (hr : r < 3) {c} (hc : c ≠ 4) (x t) : res j r c x t =
    let F := fun n => factor r n x t
    let J := fun c d => jet j r c d x t
    let Z := fun c => F 0 * J c 1 - F 1 * J c 2
    let P := fun c => F 2 * J c 1 + F 3 * J c 2
    let o := 2 - 2 * (c / 2)
    (if c < 2 then -1 else 1) * (if c % 2 = 1 then P o - Z (o + 1) else Z o + 2 * (F 4 * J (o + 1) 0) + F 5 * P (o + 1)) -
      (if c < 2 then level j else 2 * mass + level j) * (F 7 * J c 0) - 2 * nu * (F 2 * J c 0) := by
  have p (c) := ev_conv B hr (x := x) (t := t) (sup_P B j hr c).mono 5 (by omega)
  --> p : ∀ (c : ℕ), ev (r / 2) (conv r 5 (coefP j r c)) x t = factor r 5 x t * ev (r / 2) (coefP j r c) x t
  unfold conv at p
  --> p : ∀ (c : ℕ), ev (r / 2) (fun i l => ∑ p ∈ rg 3, ∑ q ∈ rg 3, stencil r 5 p q * if p ≤ i ∧ q ≤ l then coefP j r c (i - p) (l - q) else 0) x t = …
  unfold res resid coefDirac coefZ
  simp only [if_neg hc, ev_sub, ev_mul, ev_ite, ev_add, p]
  unfold coefP
  simp only [ev_add, ev_times B j hr, Nat.reduceLT]

lemma seams (c : ℕ) : (∀ x, jet j 1 c 0 x 1 = jet j 0 c 0 x 1) ∧ (∀ t, jet j 2 c 0 0 t = jet j 1 c 0 1 t) ∧
    (odd j c = 1 → (∀ t, jet j 0 c 0 1 t = 0) ∧ ∀ x, jet j 2 c 0 x 1 = 0) := by
  have p0 (a t : ℝ) : pl (fun l => if l = 0 then a else 0) t = a := by simp [pl, (by have := B.2.1; omega : 0 < angular)]
  have p1 (c : ℕ → ℝ) : ∑ l ∈ rg angular, c l = pl c 1 := by norm_num [pl]
  have e1 (r) (hr : r < 3) (x t) : jet j r c 0 x t = ev (r / 2) (topped j r c) x t + pl (rimFix j r c) t * bas (r / 2) 0 x := by
    refine (ev_add (topped j r c) _).trans (congrArg _ ?_)
    --> ⊢ ev (r / 2) (fun i l => if i = 0 then rimFix j r c l else 0) x t = pl (rimFix j r c) t * bas (r / 2) 0 x
    rw [ev, Finset.sum_eq_single_of_mem 0 (Finset.mem_range.2 (B.1 (r / 2) (by omega))) fun i _ n => by simp [n, pl_zero]]; /-> ⊢ pl (fun l => if 0 = 0 then rimFix j r c l else 0) t * bas (r / 2) 0 x = pl (rimFix j r c) t * bas (r / 2) 0 x -/ rfl
  have e2 (r x) : ev (r / 2) (topped j r c) x 1 = ev (r / 2) (masked j r c) x 1 + ((if r = 1 then 1 else 0 : ℕ) *
      ev (r / 2) (masked j (2 * (r / 2)) c) x 1 - (if r = 0 then 0 else if r = 1 then 1 else odd j c) * ev (r / 2) (masked j r c) x 1) := by
    rw [← ev_mul, ← ev_mul, ← ev_sub]
    --> ⊢ ev (r / 2) (topped j r c) x 1 = ev (r / 2) (masked j r c) x 1 + ev (r / 2) (fun i l => ↑(if r = 1 then 1 else 0) * masked j (2 * (r / 2)) c i l - … * masked j r c i l) x 1
    refine (ev_add (masked j r c) _).trans (congrArg _ ?_)
    --> ⊢ ev (r / 2) (fun i l => if l = 0 then topFix j r c i else 0) x 1 = …
    simp only [ev, p0, topFix, p1]
  have e3 (r t) : pl (rim j r c) t = ev (r / 2) (topped j r c) (if r / 2 = 0 then 1 else 0) t := by
    unfold rim; simp only [pl_sum, pl_mul]
    --> ⊢ ∑ x ∈ rg (size (r / 2)), ↑(if r / 2 = 0 ∨ power (r / 2) x = 0 then 1 else 0) * pl (topped j r c x) t = …
    refine Finset.sum_congr rfl fun i _ => ?_
    --> i : ℕ;  x✝ : i ∈ rg (size (r / 2))
    --> ⊢ ↑(if r / 2 = 0 ∨ power (r / 2) i = 0 then 1 else 0) * pl (topped j r c i) t = pl (fun l => topped j r c i l) t * bas (r / 2) i (if r / 2 = 0 then 1 else 0)
    by_cases a : r / 2 = 0 <;> by_cases b : power (r / 2) i = 0 <;> simp only [bas, b] <;> simp only [a] at b ⊢ <;> simp [b]
  have a0 := e2 0; have a1 := e2 1; have a2 := e2 2
  --> a0 : ∀ (x : ℝ), ev (0 / 2) (topped j 0 c) x 1 = ev (0 / 2) (masked j 0 c) x 1 + (↑(if 0 = 1 then 1 else 0) * ev (0 / 2) (masked j (2 * (0 / 2)) c) x 1 - (if 0 = 0 then 0 else if 0 = 1 then 1 else odd j c) * ev (0 / 2) (masked j 0 c) x 1)
  --> a1 : ∀ (x : ℝ), ev (1 / 2) (topped j 1 c) x 1 = ev (1 / 2) (masked j 1 c) x 1 + (↑(if 1 = 1 then 1 else 0) * ev (1 / 2) (masked j (2 * (1 / 2)) c) x 1 - (if 1 = 0 then 0 else if 1 = 1 then 1 else odd j c) * ev (1 / 2) (masked j 1 c) x 1)
  --> a2 : ∀ (x : ℝ), ev (2 / 2) (topped j 2 c) x 1 = ev (2 / 2) (masked j 2 c) x 1 + (↑(if 2 = 1 then 1 else 0) * ev (2 / 2) (masked j (2 * (2 / 2)) c) x 1 - (if 2 = 0 then 0 else if 2 = 1 then 1 else odd j c) * ev (2 / 2) (masked j 2 c) x 1)
  norm_num at a0 a1 a2
  --> a0 : ∀ (x : ℝ), ev 0 (topped j 0 c) x 1 = ev 0 (masked j 0 c) x 1
  --> a1 : ∀ (x : ℝ), ev 0 (topped j 1 c) x 1 = ev 0 (masked j 0 c) x 1
  --> a2 : ∀ (x : ℝ), ev 1 (topped j 2 c) x 1 = ev 1 (masked j 2 c) x 1 + -(odd j c * ev 1 (masked j 2 c) x 1)
  have b0 : bas 0 0 1 = 1 := by simp [bas]
  have b1 : bas 1 0 0 = 1 := by simp [bas, power_zero B one_lt_two]
  simp only [e1, Nat.reduceLT]; unfold rimFix
  simp only [Nat.reduceEqDiff, reduceIte, pl_add, pl_mul, pl_sub, p0, pl_zero, p1, e3, Nat.reduceDiv, a0, a1, a2, b0, b1]
  refine ⟨fun x => trivial, fun t => by ring, fun o => ?_⟩
  --> o : odd j c = 1
  --> ⊢ (∀ (t : ℝ), ev 0 (topped j 0 c) 1 t + (-odd j c * ev 0 (topped j 0 c) 1 t + 0) * 1 = 0) ∧ ∀ (x : ℝ), ev 1 (masked j 2 c) x 1 + -(odd j c * ev 1 (masked j 2 c) x 1) + (-odd j c * ev 0 (masked j 0 c) 1 1 + (ev 0 (masked j 0 c) 1 1 - (ev 1 (masked j 2 c) 0 1 + -(odd j c * ev 1 (masked j 2 c) 0 1)))) * bas 1 0 x = 0
  rw [o]; /-> ⊢ (∀ (t : ℝ), ev 0 (topped j 0 c) 1 t + (-1 * ev 0 (topped j 0 c) 1 t + 0) * 1 = 0) ∧ ∀ (x : ℝ), ev 1 (masked j 2 c) x 1 + -(1 * ev 1 (masked j 2 c) x 1) + (-1 * ev 0 (masked j 0 c) 1 1 + (ev 0 (masked j 0 c) 1 1 - (ev 1 (masked j 2 c) 0 1 + -(1 * ev 1 (masked j 2 c) 0 1)))) * bas 1 0 x = 0 -/ exact ⟨fun t => by ring, fun x => by ring⟩
end

/-! ## Dirac's operator on axially symmetric spinors, and the three patches -/
def upS (x : Space) (f g : ℝ) : ℍ := f • qv 1 0 0 0 + g • (x 0 • qj - x 1 • qi)
def loS (x : Space) (u v : ℝ) : ℍ := u • qk + v • (x 0 • qi + x 1 • qj)
def rho2 (x : Space) : ℝ := (xi x ^ 2 - 1) * (1 - eta x ^ 2)
lemma hh_eq (x) : hh x = xi x ^ 2 - eta x ^ 2 := by unfold hh xi eta; /-> ⊢ ‖x - ee 2‖ * ‖x + ee 2‖ = ((‖x + ee 2‖ + ‖x - ee 2‖) / 2) ^ 2 - ((‖x + ee 2‖ - ‖x - ee 2‖) / 2) ^ 2 -/ ring
lemma W_eq {x} (h : 0 < hh x) : W x = 2 * xi x / hh x := by
  obtain ⟨a, b⟩ := mul_ne_zero_iff.1 h.ne'
  --> a : ‖x - ee 2‖ ≠ 0;  b : ‖x + ee 2‖ ≠ 0
  unfold W xi hh; /-> ⊢ ‖x - ee 2‖⁻¹ + ‖x + ee 2‖⁻¹ = 2 * ((‖x + ee 2‖ + ‖x - ee 2‖) / 2) / (‖x - ee 2‖ * ‖x + ee 2‖) -/ field_simp
lemma z_eq (x : Space) : x 2 = xi x * eta x := by unfold xi eta; linarith [r1_sq x, r2_sq x]
lemma rho2_eq (x : Space) : rho2 x = x 0 ^ 2 + x 1 ^ 2 := by
  rw [show rho2 x = (‖x - ee 2‖ ^ 2 + ‖x + ee 2‖ ^ 2) / 2 - 1 - (xi x * eta x) ^ 2 by unfold rho2 xi eta; ring, ← z_eq, r1_sq, r2_sq]; /-> ⊢ (x.ofLp 0 ^ 2 + x.ofLp 1 ^ 2 + (x.ofLp 2 - 1) ^ 2 + (x.ofLp 0 ^ 2 + x.ofLp 1 ^ 2 + (x.ofLp 2 + 1) ^ 2)) / 2 - 1 - x.ofLp 2 ^ 2 = x.ofLp 0 ^ 2 + x.ofLp 1 ^ 2 -/ ring
lemma inner_up (x a b c d) : ⟪upS x a b, upS x c d⟫ = a * c + rho2 x * (b * d) := by rw [rho2_eq]; unfold upS; qsimp; /-> ⊢ a * 1 * (c * 1) + b * -(x.ofLp 1 * 1) * (d * -(x.ofLp 1 * 1)) + b * (x.ofLp 0 * 1) * (d * (x.ofLp 0 * 1)) = a * c + (x.ofLp 0 ^ 2 + x.ofLp 1 ^ 2) * (b * d) -/ ring
lemma inner_lo (x a b c d) : ⟪loS x a b, loS x c d⟫ = a * c + rho2 x * (b * d) := by rw [rho2_eq]; unfold loS; qsimp; /-> ⊢ b * (x.ofLp 0 * 1) * (d * (x.ofLp 0 * 1)) + b * (x.ofLp 1 * 1) * (d * (x.ofLp 1 * 1)) + a * 1 * (c * 1) = a * c + (x.ofLp 0 ^ 2 + x.ofLp 1 ^ 2) * (b * d) -/ ring
/-- `P` and `Z` are `∂ρ f / ρ` and `∂z f`. -/
def Axial (f : Space → ℝ) (x : Space) (P Z : ℝ) : Prop :=
  ∃ L : Space →L[ℝ] ℝ, HasFDerivAt f L x ∧ L (ee 0) = x 0 * P ∧ L (ee 1) = x 1 * P ∧ L (ee 2) = Z
lemma axial_of {f : Space → ℝ} {F : ℝ × ℝ → ℝ} {x L} (h : 0 < hh x) (e : f =ᶠ[𝓝 x] fun x => F (xi x - 1, 1 - eta x))
    (d : HasFDerivAt (𝕜 := ℝ) F L (xi x - 1, 1 - eta x)) : Axial f x ((xi x * L (1, 0) + eta x * L (0, 1)) / hh x)
      ((eta x * (xi x ^ 2 - 1) * L (1, 0) - xi x * (1 - eta x ^ 2) * L (0, 1)) / hh x) := by
  obtain ⟨a, b⟩ := mul_ne_zero_iff.1 h.ne'
  --> a : ‖x - ee 2‖ ≠ 0;  b : ‖x + ee 2‖ ≠ 0
  have n (c) (h : ‖x + c‖ ≠ 0) : ∃ L : Space →L[ℝ] ℝ, HasFDerivAt (fun x : Space => ‖x + c‖) L x ∧ ∀ k, L (ee k) = (x k + c k) / ‖x + c‖ := by
    have := ((hasFDerivAt_id x).add_const c).norm_sq.sqrt (pow_ne_zero 2 h)
    --> this : HasFDerivAt (fun y => √(‖id y + c‖ ^ 2)) ((1 / (2 * √(‖id x + c‖ ^ 2))) • 2 • (innerSL ℝ) (id x + c) ∘SL ContinuousLinearMap.id ℝ Space) x
    simp only [sqrt_sq (norm_nonneg _), id] at this
    --> this : HasFDerivAt (fun y => ‖y + c‖) ((1 / (2 * ‖x + c‖)) • 2 • (innerSL ℝ) (x + c) ∘SL ContinuousLinearMap.id ℝ Space) x
    exact ⟨_, this, fun k => by simp [ee, EuclideanSpace.inner_single_right]; /-> k : Fin 3  ⊢ ‖x + c‖⁻¹ * 2⁻¹ * (2 * x.ofLp k) + ‖x + c‖⁻¹ * 2⁻¹ * (2 * c.ofLp k) = (x.ofLp k + c.ofLp k) / ‖x + c‖ -/ ring⟩
  obtain ⟨A, dA, eA⟩ := n (-ee 2) a
  --> A : Space →L[ℝ] ℝ;  dA : HasFDerivAt (fun x => ‖x + -ee 2‖) A x
  --> eA : ∀ (k : Fin 3), A (ee k) = (x.ofLp k + (-ee 2).ofLp k) / ‖x + -ee 2‖
  obtain ⟨B, dB, eB⟩ := n _ b
  --> B : Space →L[ℝ] ℝ;  dB : HasFDerivAt (fun x => ‖x + ee 2‖) B x
  --> eB : ∀ (k : Fin 3), B (ee k) = (x.ofLp k + (ee 2).ofLp k) / ‖x + ee 2‖
  simp only [← sub_eq_add_neg] at eA
  --> eA : ∀ (k : Fin 3), A (ee k) = (x.ofLp k + (-ee 2).ofLp k) / ‖x - ee 2‖
  have l (u v : ℝ) : L (u, v) = u * L (1, 0) + v * L (0, 1) := by rw [← smul_eq_mul, ← smul_eq_mul, ← map_smul, ← map_smul, ← map_add]; /-> ⊢ L (u, v) = L (u • (1, 0) + v • (0, 1)) -/ simp
  generalize L (1, 0) = p at l ⊢; generalize L (0, 1) = q at l ⊢
  --> p q : ℝ;  l : ∀ (u v : ℝ), L (u, v) = u * p + v * q
  --> ⊢ Axial f x ((xi x * p + eta x * q) / hh x) ((eta x * (xi x ^ 2 - 1) * p - xi x * (1 - eta x ^ 2) * q) / hh x)
  have c : HasFDerivAt (fun x => (xi x - 1, 1 - eta x)) _ x :=
    (((dB.fun_add dA).mul_const 2⁻¹).sub_const 1).prodMk (((dB.fun_sub dA).mul_const 2⁻¹).const_sub 1)
  --> c : HasFDerivAt (fun x => (xi x - 1, 1 - eta x)) ((2⁻¹ • (B + A)).prod (-(2⁻¹ • (B - A)))) x
  have z := z_eq x
  --> z : x.ofLp 2 = xi x * eta x
  have e0 : ee 2 0 = 0 ∧ ee 2 1 = 0 ∧ ee 2 2 = 1 := by simp [ee]
  refine ⟨_, (d.comp x c).congr_of_eventuallyEq e, ?_, ?_, ?_⟩ <;> simp [l, eA, eB, z, e0, xi, eta, hh] <;> field_simp <;> ring
lemma Axial.dir {f g x P Z Q Y} : Axial f x P Z → Axial g x Q Y →
    (DifferentiableAt ℝ (fun x => upS x (f x) (g x)) x ∧ Dir (fun x => upS x (f x) (g x)) x = loS x (Z + 2 * g x + rho2 x * Q) (P - Y)) ∧
    DifferentiableAt ℝ (fun x => loS x (f x) (g x)) x ∧ Dir (fun x => loS x (f x) (g x)) x = upS x (-(Z + 2 * g x + rho2 x * Q)) (Y - P) := by
  rintro ⟨A, a, a0, a1, a2⟩ ⟨B, b, b0, b1, b2⟩
  --> A : Space →L[ℝ] ℝ;  a : HasFDerivAt f A x;  a0 : A (ee 0) = x.ofLp 0 * P
  --> a1 : A (ee 1) = x.ofLp 1 * P;  a2 : A (ee 2) = Z;  B : Space →L[ℝ] ℝ;  b : HasFDerivAt g B x
  --> b0 : B (ee 0) = x.ofLp 0 * Q;  b1 : B (ee 1) = x.ofLp 1 * Q;  b2 : B (ee 2) = Y
  have c (k : Fin 3) (q : ℍ) : HasFDerivAt (fun x : Space => x k • q) _ x := (EuclideanSpace.proj k : Space →L[ℝ] ℝ).hasFDerivAt.smul_const q
  --> c : ∀ (k : Fin 3) (q : ℍ), HasFDerivAt (fun x => x.ofLp k • q) (ContinuousLinearMap.smulRight (EuclideanSpace.proj k) q) x
  have u : HasFDerivAt (fun x => upS x (f x) (g x)) _ x := (a.smul_const (qv 1 0 0 0)).fun_add (b.fun_smul ((c 0 qj).fun_sub (c 1 qi)))
  --> u : HasFDerivAt (fun x => upS x (f x) (g x)) (A.smulRight (qv 1 0 0 0) + (g x • (ContinuousLinearMap.smulRight (EuclideanSpace.proj 0) qj - ContinuousLinearMap.smulRight (EuclideanSpace.proj 1) qi) + B.smulRight (x.ofLp 0 • qj - x.ofLp 1 • qi))) x
  have v : HasFDerivAt (fun x => loS x (f x) (g x)) _ x := (a.smul_const qk).fun_add (b.fun_smul ((c 0 qi).fun_add (c 1 qj)))
  --> v : HasFDerivAt (fun x => loS x (f x) (g x)) (A.smulRight qk + (g x • (ContinuousLinearMap.smulRight (EuclideanSpace.proj 0) qi + ContinuousLinearMap.smulRight (EuclideanSpace.proj 1) qj) + B.smulRight (x.ofLp 0 • qi + x.ofLp 1 • qj))) x
  refine ⟨⟨u.differentiableAt, ?_⟩, v.differentiableAt, ?_⟩ <;> simp only [Dir, u.fderiv, v.fderiv] <;>
    simp [slash, a0, a1, a2, b0, b1, b2, rho2_eq, upS, loS] <;> simp [ee] <;> ext <;> qsimp <;> ring

def chart (r : ℕ) (q : ℝ × ℝ) : ℝ × ℝ := if r = 0 then (q.1 * q.2, q.1) else if r = 1 then (q.1, q.1 * q.2) else (1 + q.1, q.2)
def loc (r : ℕ) (p : ℝ × ℝ) : ℝ × ℝ := if r = 0 then (p.2, p.1 / p.2) else if r = 1 then (p.1, p.2 / p.1) else (p.1 - 1, p.2)
def sg (r : ℕ) (x : ℝ) : ℝ := if r = 2 then 1 else x
def patch (r : ℕ) : Set (ℝ × ℝ) := strip ∩ if r = 0 then {p | p.1 < p.2} else if r = 1 then {p | p.2 < p.1} ∩ {p | p.1 < 1} else {p | 1 < p.1}
lemma patch_open (r) : IsOpen (patch r) := (isOpen_Ioi.prod isOpen_Ioo).inter (by
  --> ⊢ IsOpen (if r = 0 then {p | p.1 < p.2} else if r = 1 then {p | p.2 < p.1} ∩ {p | p.1 < 1} else {p | 1 < p.1})
  split_ifs <;> (try apply IsOpen.inter) <;> exact isOpen_lt (by fun_prop) (by fun_prop))
lemma dom_meas (b) : MeasurableSet (dom b) := by unfold dom span; /-> ⊢ MeasurableSet ((if b = 0 then Ioo 0 1 else Ioi 0) ×ˢ Ioo 0 1) -/ split_ifs <;> measurability
section
variable {r : ℕ} {p q : ℝ × ℝ}
lemma mem_dom (hr : r < 3) : q ∈ dom (r / 2) ↔ 0 < q.1 ∧ 0 < q.2 ∧ q.2 < 1 ∧ (r ≠ 2 → q.1 < 1) := by
  interval_cases r <;> simp [dom, span] <;> tauto
lemma chart_mem (hr : r < 3) (h : q ∈ dom (r / 2)) : chart r q ∈ patch r ∧ loc r (chart r q) = q := by
  obtain ⟨a, b, c, d⟩ := (mem_dom hr).1 h
  --> a : 0 < q.1;  b : 0 < q.2;  c : q.2 < 1;  d : r ≠ 2 → q.1 < 1
  interval_cases r <;> simp at d <;> simp [chart, loc, patch, strip, a.ne', *] <;> nlinarith
lemma loc_mem (hr : r < 3) (h : p ∈ patch r) : loc r p ∈ dom (r / 2) ∧ chart r (loc r p) = p := by
  obtain ⟨⟨a : 0 < p.1, b, c⟩, d⟩ := h
  --> d : p ∈ if r = 0 then {p | p.1 < p.2} else if r = 1 then {p | p.2 < p.1} ∩ {p | p.1 < 1} else {p | 1 < p.1}
  --> a : 0 < p.1;  b : 0 < p.2;  c : p.2 < 1
  rw [mem_dom hr]
  --> ⊢ (0 < (loc r p).1 ∧ 0 < (loc r p).2 ∧ (loc r p).2 < 1 ∧ (r ≠ 2 → (loc r p).1 < 1)) ∧ chart r (loc r p) = p
  interval_cases r <;> simp at d <;> simp [chart, loc, mul_div_cancel₀, a.ne', b.ne', div_lt_one, *]
lemma sg_bounds (hr : r < 3) (h : q ∈ dom (r / 2)) : 0 < sg r q.1 ∧ sg r q.1 ≤ 1 ∧ sg r q.1 * (1 + (chart r q).1) ≤ h2 (chart r q) := by
  obtain ⟨a, b, c, d⟩ := (mem_dom hr).1 h
  --> a : 0 < q.1;  b : 0 < q.2;  c : q.2 < 1;  d : r ≠ 2 → q.1 < 1
  have := mul_pos a b
  --> this : 0 < q.1 * q.2
  have := mul_lt_of_lt_one_right a c
  --> this : q.1 * q.2 < q.1
  interval_cases r <;> simp at d <;> simp only [sg, chart, h2, Nat.reduceEqDiff, reduceIte] <;> refine ⟨?_, ?_, ?_⟩ <;> nlinarith
def lift (G : ℕ → ℝ × ℝ → ℝ) (p : ℝ × ℝ) : ℝ := (∑ r ∈ Finset.range 3, (patch r).indicator (fun p => G r (loc r p) / sg r (loc r p).1) p) / h2 p
lemma lift_chart (hr : r < 3) (h : q ∈ dom (r / 2)) (G) : lift G (chart r q) = G r q / sg r q.1 / h2 (chart r q) := by
  obtain ⟨a, b⟩ := chart_mem hr h
  --> a : chart r q ∈ patch r;  b : loc r (chart r q) = q
  rw [lift, Finset.sum_eq_single_of_mem r (Finset.mem_range.2 hr), indicator_of_mem a, b]
  --> ⊢ ∀ b ∈ Finset.range 3, b ≠ r → (patch b).indicator (fun p => G b (loc b p) / sg b (loc b p).1) (chart r q) = 0
  refine fun k hk ne => indicator_of_notMem (fun c => ?_) _
  --> k : ℕ;  hk : k ∈ Finset.range 3;  ne : k ≠ r;  c : chart r q ∈ patch k  ⊢ False
  have := Finset.mem_range.1 hk; have := a.1.2.2; have a := a.2; have c := c.2
  --> this✝ : k < 3;  this : (chart r q).2 < 1
  --> a : chart r q ∈ if r = 0 then {p | p.1 < p.2} else if r = 1 then {p | p.2 < p.1} ∩ {p | p.1 < 1} else {p | 1 < p.1}
  --> c : chart r q ∈ if k = 0 then {p | p.1 < p.2} else if k = 1 then {p | p.2 < p.1} ∩ {p | p.1 < 1} else {p | 1 < p.1}
  interval_cases r <;> interval_cases k <;> simp at a c ne <;> linarith
lemma int_lift {G : ℕ → ℝ × ℝ → ℝ} {v : ℕ → ℝ} (h : ∀ r < 3, HI (volume.restrict (dom (r / 2))) (G r) (v r)) :
    HI volume (fun x => lift G (ay x)) (4 * π * ∑ r ∈ Finset.range 3, (v : ℕ → ℝ) r) := by
  refine int_ay ((HI.sum _ fun r hr => ?_).congr_ae (ae_restrict_of_forall_mem strip_meas fun p hp => (mul_div_cancel₀ _ (h2_pos hp).ne').symm))
  --> r : ℕ;  hr : r ∈ Finset.range 3
  --> ⊢ HI (volume.restrict strip) ((patch r).indicator fun p => G r (loc r p) / sg r (loc r p).1) (v r)
  have hr := Finset.mem_range.1 hr
  --> hr : r < 3
  have bij : BijOn (chart r) (dom (r / 2)) (patch r) := InvOn.bijOn (f' := loc r)
    ⟨fun _ h => (chart_mem hr h).2, fun _ h => (loc_mem hr h).2⟩ (fun _ h => (chart_mem hr h).1) fun _ h => (loc_mem hr h).1
  have cv : ∀ (F : ℝ × ℝ → ℝ) v, HI (volume.restrict (dom (r / 2))) (fun q => sg r q.1 * F (chart r q)) v → HI (volume.restrict (patch r)) F v := by
    have pos (q) (h : q ∈ dom (r / 2)) := ((mem_dom hr).1 h).1.le
    --> pos : ∀ q ∈ dom (r / 2), 0 ≤ q.1
    interval_cases r
    --> hr✝ : 0 ∈ Finset.range 3;  hr : 0 < 3;  bij : BijOn (chart 0) (dom (0 / 2)) (patch 0)
    --> pos : ∀ q ∈ dom (0 / 2), 0 ≤ q.1
    --> ⊢ ∀ (F : ℝ × ℝ → ℝ) (v : ℝ), HI (volume.restrict (dom (0 / 2))) (fun q => sg 0 q.1 * F (chart 0 q)) v → HI (volume.restrict (patch 0)) F v
    · exact (cv2 (f := fun q => q.1 * q.2) (g := fun q => q.1) (dom_meas _) bij (by fun_prop) (fun p => ((hasDerivAt_id' _).mul_const p.2).prodMk (hasDerivAt_id' _))
        (fun p => ((hasDerivAt_id' _).const_mul p.1).prodMk (hasDerivAt_const _ p.1)) _ fun q h => by simp [sg, pos q h]).2
    --> hr✝ : 1 ∈ Finset.range 3;  hr : 1 < 3;  bij : BijOn (chart 1) (dom (1 / 2)) (patch 1)
    --> pos : ∀ q ∈ dom (1 / 2), 0 ≤ q.1
    --> ⊢ ∀ (F : ℝ × ℝ → ℝ) (v : ℝ), HI (volume.restrict (dom (1 / 2))) (fun q => sg 1 q.1 * F (chart 1 q)) v → HI (volume.restrict (patch 1)) F v
    · exact (cv2 (g := fun q => q.1 * q.2) (f := fun q => q.1) (dom_meas _) bij (by fun_prop) (fun p => (hasDerivAt_id' _).prodMk ((hasDerivAt_id' _).mul_const p.2))
        (fun p => (hasDerivAt_const _ p.1).prodMk ((hasDerivAt_id' _).const_mul p.1)) _ fun q h => by simp [sg, pos q h]).2
    --> hr✝ : 2 ∈ Finset.range 3;  hr : 2 < 3;  bij : BijOn (chart 2) (dom (2 / 2)) (patch 2)
    --> pos : ∀ q ∈ dom (2 / 2), 0 ≤ q.1
    --> ⊢ ∀ (F : ℝ × ℝ → ℝ) (v : ℝ), HI (volume.restrict (dom (2 / 2))) (fun q => sg 2 q.1 * F (chart 2 q)) v → HI (volume.restrict (patch 2)) F v
    · exact (cv2 (f := fun q => 1 + q.1) (g := fun q => q.2) (dom_meas _) bij (by fun_prop) (fun p => ((hasDerivAt_id' _).const_add 1).prodMk (hasDerivAt_const _ p.2))
        (fun p => (hasDerivAt_const _ (1 + p.1)).prodMk (hasDerivAt_id' _)) _ fun q h => by simp [sg]).2
  have := cv (fun p => G r (loc r p) / sg r (loc r p).1) _ ((h r hr).congr_ae (ae_restrict_of_forall_mem (dom_meas _) fun q hq => by
    --> q : ℝ × ℝ;  hq : q ∈ dom (r / 2)
    --> ⊢ G r q = sg r q.1 * (G r (loc r (chart r q)) / sg r (loc r (chart r q)).1)
    simp only [(chart_mem hr hq).2, mul_div_cancel₀ _ (sg_bounds hr hq).1.ne']))
  --> this : HI (volume.restrict (patch r)) (fun p => G r (loc r p) / sg r (loc r p).1) (v r)
  rw [← Measure.restrict_restrict_of_subset (s := patch r) (t := strip) inter_subset_left] at this
  --> this : HI ((volume.restrict strip).restrict (patch r)) (fun p => G r (loc r p) / sg r (loc r p).1) (v r)
  exact ⟨(integrable_indicator_iff (patch_open r).measurableSet).2 this.1, (integral_indicator (patch_open r).measurableSet).trans this.2⟩
lemma ae_patch : ∀ᵐ x, ∃ r < 3, ∃ q ∈ dom (r / 2), ay x = chart r q := by
  refine ae_ay (P := fun p => ∃ r < 3, ∃ q ∈ dom (r / 2), p = chart r q) ?_
  --> ⊢ ∀ᵐ (p : ℝ × ℝ) ∂volume.restrict strip, ∃ r < 3, ∃ q ∈ dom (r / 2), p = chart r q
  have a : ∀ᵐ p : ℝ × ℝ, p.2 ≠ p.1 :=
    (Measure.ae_prod_iff_ae_ae (measurableSet_eq_fun (by fun_prop) (by fun_prop)).compl).2 (ae_of_all _ fun a => volume.ae_ne a)
  have b : ∀ᵐ p : ℝ × ℝ, p.1 ≠ 1 := Measure.quasiMeasurePreserving_fst.ae (volume.ae_ne 1)
  filter_upwards [ae_restrict_mem strip_meas, ae_restrict_of_ae a, ae_restrict_of_ae b] with p h a b
  --> p : ℝ × ℝ;  h : p ∈ strip;  a : p.2 ≠ p.1;  b : p.1 ≠ 1
  obtain ⟨r, hr, h⟩ : ∃ r < 3, p ∈ patch r := by
    rcases a.lt_or_gt with a | a
    --> a : p.2 < p.1
    · rcases b.lt_or_gt with b | b
      --> b : p.1 < 1
      exacts [⟨1, by omega, h, a, b⟩, ⟨2, by omega, h, b⟩]
    --> a : p.1 < p.2
    · exact ⟨0, by omega, h, a⟩
  exact ⟨r, hr, _, (loc_mem hr h).1, (loc_mem hr h).2.symm⟩
end

/-! ## The trial spinor and its three integrals -/
section
open Numerics
def piece (j r c : ℕ) (p : ℝ × ℝ) : ℝ := jet j r c 0 (loc r p).1 (loc r p).2 * (sg r (loc r p).1)⁻¹ ^ (c % 2)
def glue (j c : ℕ) (a y : ℝ) : ℝ :=
  let s := min (max a y) 1
  (jet j 0 c 0 s (min a 1 * s⁻¹) + jet j 1 c 0 s (y * s⁻¹) - jet j 1 c 0 s 1) * s⁻¹ ^ (c % 2) + jet j 2 c 0 (max a 1 - 1) y - jet j 2 c 0 0 y
def comp (j c : ℕ) (x : Space) : ℝ := glue j c (xi x - 1) (1 - max (eta x) 0) +
  (1 - 2 * odd j c) * (glue j c (xi x - 1) (1 - max (-eta x) 0) - glue j c (xi x - 1) 1)
def psi (j : ℕ) (x : Space) : ℍ := upS x (comp j 0 x) (comp j 1 x)
def chi (j : ℕ) (x : Space) : ℍ := loS x (comp j 2 x) (comp j 3 x)
abbrev R1 (j : ℕ) := Res nu (level j) (psi j) (chi j)
abbrev R2 (j : ℕ) := Res nu (2 * mass + level j) (chi j) (psi j)
variable {j r : ℕ} {x : Space} {p q : ℝ × ℝ}

lemma lip_smooth {E : Type*} [NormedAddCommGroup E] [NormedSpace ℝ E] {f : Space → E} (h : ContDiff ℝ 1 f := by fun_prop) : LipAt f x :=
  h.contDiffAt.exists_lipschitzOnWith
lemma LipAt.max {f g : Space → ℝ} (a : LipAt f x) (b : LipAt g x) : LipAt (fun x => max (f x) (g x)) x :=
  (a.prod b).comp (lipschitzWith_max.locallyLipschitz _)
lemma LipAt.min {f g : Space → ℝ} (a : LipAt f x) (b : LipAt g x) : LipAt (fun x => min (f x) (g x)) x :=
  (a.prod b).comp (lipschitzWith_min.locallyLipschitz _)
lemma comp_lip (j c) (h : 0 < hh x) : LipAt (comp j c) x := by
  have k (c : ℝ) : LipAt (fun _ => c) x := lip_smooth
  --> k : ∀ (c : ℝ), LipAt (fun x => c) x
  have J {s t : Space → ℝ} (r) (a : LipAt s x) (b : LipAt t x) (h : r / 2 = 0 → 0 < s x) : LipAt (fun x => jet j r c 0 (s x) (t x)) x :=
    (a.prod b).smooth (ev_smooth _ h)
  have g {a y : Space → ℝ} (A : LipAt a x) (Y : LipAt y x) (h : 0 < max (a x) (y x)) : LipAt (fun x => glue j c (a x) (y x)) x := by
    have S := (A.max Y).min (k 1)
    --> S : LipAt (fun x => min (max (a x) (y x)) 1) x
    have p := lt_min h one_pos
    --> p : 0 < min (max (a x) (y x)) 1
    have I := S.smooth (contDiffAt_inv ℝ p.ne')
    --> I : LipAt (fun x => (min (max (a x) (y x)) 1)⁻¹) x
    exact (((((J 0 S ((A.min (k 1)).mul I) fun _ => p).add (J 1 S (Y.mul I) fun _ => p)).sub (J 1 S (k 1) fun _ => p)).mul
      (I.smooth (g := fun u => u ^ (c % 2)) (by fun_prop))).add (J 2 ((A.max (k 1)).sub (k 1)) Y (by simp))).sub (J 2 (k 0) Y (by simp))
  have r : LipAt (fun x : Space => (‖x + ee 2‖, ‖x - ee 2‖)) x := .prod ((lip_dist _).locallyLipschitz x) ((lip_dist (-ee 2)).locallyLipschitz x)
  have A : LipAt (fun x => xi x - 1) x := r.smooth (g := fun p => (p.1 + p.2) / 2 - 1) (by fun_prop)
  have E : LipAt eta x := r.smooth (g := fun p => (p.1 - p.2) / 2) (by fun_prop)
  have a := pos_of_mul_pos_left h (norm_nonneg _)
  --> a : 0 < ‖x - ee 2‖
  have b := pos_of_mul_pos_right h (norm_nonneg _)
  --> b : 0 < ‖x + ee 2‖
  have pos (e) (h : e < xi x) : 0 < max (xi x - 1) (1 - max e 0) := by
    by_contra! n; simp at n; /-> n : xi x ≤ 1 ∧ (1 ≤ e ∨ 1 ≤ 0)  ⊢ False -/ rcases n.2 with n' | n' <;> linarith
  exact (g A ((k 1).sub (E.max (k 0))) (pos _ (by unfold xi eta; linarith))).add ((k _).mul
    ((g A ((k 1).sub ((E.smooth contDiff_neg.contDiffAt).max (k 0))) (pos _ (by unfold xi eta; linarith))).sub (g A (k 1) (by simp))))

lemma Par.flip {s f} (h : Par s f) : Par (-s) (Dir f) ∧ ∀ x, DifferentiableAt ℝ f x → DifferentiableAt ℝ f (-x) := by
  have d {x L} (d : HasFDerivAt (𝕜 := ℝ) f L (-x)) : HasFDerivAt f (-s • L) x := by
    refine (((d.comp x (hasFDerivAt_id x).neg).const_smul s).congr_fderiv ?_).congr_of_eventuallyEq (.of_forall fun y => ?_)
    --> ⊢ s • L ∘SL (-ContinuousLinearMap.id ℝ Space) = -s • L
    · ext1; /-> ⊢ (s • L ∘SL (-ContinuousLinearMap.id ℝ Space)) x✝ = (-s • L) x✝ -/ simp
    --> y : Space  ⊢ f y = (s • f ∘ Neg.neg) y
    · simp [← h _]
  have e (x) (k : DifferentiableAt ℝ f x) := d (x := -x) (by rw [neg_neg]; /-> x : Space;  k : DifferentiableAt ℝ f x  ⊢ HasFDerivAt f (?m.183 x k) x -/ exact k.hasFDerivAt)
  --> e : ∀ (x : Space), DifferentiableAt ℝ f x → HasFDerivAt f (-s • fderiv ℝ f x) (-x)
  refine ⟨fun x => ?_, fun x k => (e x k).differentiableAt⟩
  --> x : Space  ⊢ Dir f (-x) = -s • Dir f x
  by_cases k : DifferentiableAt ℝ f x
  --> k : DifferentiableAt ℝ f x
  · rw [Dir, (e x k).fderiv]; /-> ⊢ slash (-s • fderiv ℝ f x) = -s • Dir f x -/ exact map_smul slashL _ _
  --> k : ¬DifferentiableAt ℝ f x
  · simp [Dir, slash, fderiv_zero_of_not_differentiableAt k, fderiv_zero_of_not_differentiableAt fun n => k (d n.hasFDerivAt).differentiableAt]

variable (B : BasisFacts)
include B
lemma glue_mid (j c a) : odd j c * glue j c a 1 = 0 := by
  rcases (by unfold odd; split_ifs <;> simp : odd j c = 0 ∨ odd j c = 1) with o | o
  --> o : odd j c = 0
  · simp [o]
  --> o : odd j c = 1
  obtain ⟨u, v⟩ := (seams B j c).2.2 o
  --> u : ∀ (t : ℝ), jet j 0 c 0 1 t = 0;  v : ∀ (x : ℝ), jet j 2 c 0 x 1 = 0
  simp [glue, u, v]
lemma comp_neg (j c x) : comp j c (-x) = (1 - 2 * odd j c) * comp j c x := by
  have := glue_mid B j c (xi x - 1)
  --> this : odd j c * glue j c (xi x - 1) 1 = 0
  simp only [comp, xi_neg, eta_neg, neg_neg]
  --> ⊢ glue j c (xi x - 1) (1 - max (-eta x) 0) + (1 - 2 * odd j c) * (glue j c (xi x - 1) (1 - max (eta x) 0) - glue j c (xi x - 1) 1) = (1 - 2 * odd j c) * (glue j c (xi x - 1) (1 - max (eta x) 0) + (1 - 2 * odd j c) * (glue j c (xi x - 1) (1 - max (-eta x) 0) - glue j c (xi x - 1) 1))
  rcases (by unfold odd; split_ifs <;> simp : odd j c = 0 ∨ odd j c = 1) with o | o <;> rw [o] at this ⊢ <;> linarith
lemma trial_par (hj : j < 2) : Par (1 - 2 * j) (psi j) ∧ Par (-(1 - 2 * j)) (chi j) := by
  constructor <;> intro x <;> simp only [psi, chi, comp_neg B, upS, loS, PiLp.neg_apply] <;> interval_cases j <;>
    simp only [odd, Nat.reduceAdd, Nat.reduceDiv, Nat.reduceMod, Nat.reduceEqDiff, reduceIte] <;> push_cast <;> module
lemma glue_eq (hr : r < 3) (h : p ∈ patch r) (j c) : glue j c p.1 p.2 = piece j r c p := by
  obtain ⟨⟨a : 0 < p.1, b, e⟩, d⟩ := h
  --> d : p ∈ if r = 0 then {p | p.1 < p.2} else if r = 1 then {p | p.2 < p.1} ∩ {p | p.1 < 1} else {p | 1 < p.1}
  --> a : 0 < p.1;  b : 0 < p.2;  e : p.2 < 1
  obtain ⟨u, v, -⟩ := seams B j c
  --> u : ∀ (x : ℝ), jet j 1 c 0 x 1 = jet j 0 c 0 x 1;  v : ∀ (t : ℝ), jet j 2 c 0 0 t = jet j 1 c 0 1 t
  interval_cases r <;> simp at d
  --> hr : 0 < 3;  d : p.1 < p.2  ⊢ glue j c p.1 p.2 = piece j 0 c p
  · simp [glue, piece, loc, sg, d.le, e.le, (d.trans e).le, b.ne', div_eq_mul_inv]
  --> hr : 1 < 3;  d : p.2 < p.1 ∧ p.1 < 1  ⊢ glue j c p.1 p.2 = piece j 1 c p
  · simp [glue, piece, loc, sg, d.1.le, d.2.le, a.ne', u, div_eq_mul_inv]
  --> hr : 2 < 3;  d : 1 < p.1  ⊢ glue j c p.1 p.2 = piece j 2 c p
  · simp [glue, piece, loc, sg, d.le, u, v]
lemma piece_deriv (hr : r < 3) (h : q ∈ dom (r / 2)) (j c) : ∃ L, HasFDerivAt (𝕜 := ℝ) (piece j r c) L (chart r q) ∧
    L (1, 0) = jet j r c 1 q.1 q.2 / sg r q.1 ^ (c % 2 + 1) ∧ L (0, 1) = jet j r c 2 q.1 q.2 / sg r q.1 ^ (c % 2 + 1) := by
  have n := ((mem_dom hr).1 h).1
  --> n : 0 < q.1
  have J (d x t) : jet j r c d x t = if d = 0 then ev (r / 2) (coef j r c) x t else if d = (if r = 0 then 1 else 2) then 2 * ev (r / 2) (dT (coef j r c)) x t else
      ev (r / 2) (dX (r / 2) (coef j r c)) x t - (1 - r / 2 : ℕ) * ((c % 2 : ℕ) * ev (r / 2) (coef j r c) x t +
        (2 * t - 1) * ev (r / 2) (dT (coef j r c)) x t + ev (r / 2) (dT (coef j r c)) x t) := by
    unfold jet coefJet coefS
    --> ⊢ ev (r / 2) (fun i l => if d = 0 then coef j r c i l else if d = if r = 0 then 1 else 2 then 2 * coefT j r c i l else coefX j r c i l - ↑(1 - r / 2) * (↑(c % 2 + l) * coef j r c i l + coefT j r c i l)) x t = …
    simp only [ev_ite, ev_sub, ev_mul, ev_add, ev_euler]; rfl
  have f := hasFDerivAt_fst (𝕜 := ℝ) (p := chart r q)
  --> f : HasFDerivAt Prod.fst (ContinuousLinearMap.fst ℝ ℝ ℝ) (chart r q)
  have s := hasFDerivAt_snd (𝕜 := ℝ) (p := chart r q)
  --> s : HasFDerivAt Prod.snd (ContinuousLinearMap.snd ℝ ℝ ℝ) (chart r q)
  have n' := n.ne'
  --> n' : q.1 ≠ 0
  interval_cases r
  --> hr : 0 < 3;  h : q ∈ dom (0 / 2)
  --> J : ∀ (d : ℕ) (x t : ℝ), jet j 0 c d x t = if d = 0 then ev (0 / 2) (coef j 0 c) x t else if d = if 0 = 0 then 1 else 2 then 2 * ev (0 / 2) (dT (coef j 0 c)) x t else ev (0 / 2) (dX (0 / 2) (coef j 0 c)) x t - ↑(1 - 0 / 2) * (↑(c % 2) * ev (0 / 2) (coef j 0 c) x t + (2 * t - 1) * ev (0 / 2) (dT (coef j 0 c)) x t + ev (0 / 2) (dT (coef j 0 c)) x t)
  --> f : HasFDerivAt Prod.fst (ContinuousLinearMap.fst ℝ ℝ ℝ) (chart 0 q)
  --> s : HasFDerivAt Prod.snd (ContinuousLinearMap.snd ℝ ℝ ℝ) (chart 0 q)
  --> ⊢ ∃ L, HasFDerivAt (piece j 0 c) L (chart 0 q) ∧ L (1, 0) = jet j 0 c 1 q.1 q.2 / sg 0 q.1 ^ (c % 2 + 1) ∧ L (0, 1) = jet j 0 c 2 q.1 q.2 / sg 0 q.1 ^ (c % 2 + 1)
  on_goal 1 =>
    have i := (hasDerivAt_inv n').comp_hasFDerivAt_of_eq _ s rfl
    --> i : HasFDerivAt ((fun y => y⁻¹) ∘ Prod.snd) (-(q.1 ^ 2)⁻¹ • ContinuousLinearMap.snd ℝ ℝ ℝ) (chart 0 q)
    refine ⟨_, (ev_deriv B zero_lt_two (coef j 0 c) s (f.fun_mul i) fun _ => n).fun_mul (i.pow (c % 2)), ?_⟩
  on_goal 2 =>
    --> hr : 1 < 3;  h : q ∈ dom (1 / 2)
    --> J : ∀ (d : ℕ) (x t : ℝ), jet j 1 c d x t = if d = 0 then ev (1 / 2) (coef j 1 c) x t else if d = if 1 = 0 then 1 else 2 then 2 * ev (1 / 2) (dT (coef j 1 c)) x t else ev (1 / 2) (dX (1 / 2) (coef j 1 c)) x t - ↑(1 - 1 / 2) * (↑(c % 2) * ev (1 / 2) (coef j 1 c) x t + (2 * t - 1) * ev (1 / 2) (dT (coef j 1 c)) x t + ev (1 / 2) (dT (coef j 1 c)) x t)
    --> f : HasFDerivAt Prod.fst (ContinuousLinearMap.fst ℝ ℝ ℝ) (chart 1 q)
    --> s : HasFDerivAt Prod.snd (ContinuousLinearMap.snd ℝ ℝ ℝ) (chart 1 q)
    --> ⊢ ∃ L, HasFDerivAt (piece j 1 c) L (chart 1 q) ∧ L (1, 0) = jet j 1 c 1 q.1 q.2 / sg 1 q.1 ^ (c % 2 + 1) ∧ L (0, 1) = jet j 1 c 2 q.1 q.2 / sg 1 q.1 ^ (c % 2 + 1)
    have i := (hasDerivAt_inv n').comp_hasFDerivAt_of_eq _ f rfl
    --> i : HasFDerivAt ((fun y => y⁻¹) ∘ Prod.fst) (-(q.1 ^ 2)⁻¹ • ContinuousLinearMap.fst ℝ ℝ ℝ) (chart 1 q)
    refine ⟨_, (ev_deriv B zero_lt_two (coef j 1 c) f (s.fun_mul i) fun _ => n).fun_mul (i.pow (c % 2)), ?_⟩
  on_goal 3 => refine ⟨_, (ev_deriv B one_lt_two (coef j 2 c) (f.sub_const 1) s (by simp)).mul_const ((1 : ℝ)⁻¹ ^ (c % 2)), ?_⟩
  all_goals
    have e : q.1 * q.2 * q.1⁻¹ = q.2 := by field_simp
    rcases c.mod_two_eq_zero_or_one with o | o <;> constructor <;> simp [J, chart, loc, sg, o, e] <;> field_simp <;> ring

def wn (c : ℕ) : ℕ := if c = 4 then 7 else if c % 2 = 1 then 5 else 8
def Good (j r : ℕ) (q : ℝ × ℝ) (x : Space) : Prop := DifferentiableAt ℝ (psi j) x ∧ DifferentiableAt ℝ (chi j) x ∧
  ⟪psi j x, R1 j x⟫ + ⟪chi j x, R2 j x⟫ =
    (∑ c ∈ Finset.range 4, sg r q.1 * jet j r c 0 q.1 q.2 * (factor r (wn c) q.1 q.2 * res j r c q.1 q.2)) / sg r q.1 / h2 (chart r q) ∧
  ⟪R1 j x, R1 j x⟫ + ⟪R2 j x, R2 j x⟫ =
    (∑ c ∈ Finset.range 4, res j r c q.1 q.2 * (factor r (wn c) q.1 q.2 * res j r c q.1 q.2)) / h2 (chart r q) / h2 (chart r q) ∧
  ⟪psi j x, psi j x⟫ + ⟪chi j x, chi j x⟫ = ∑ c ∈ Finset.range 4, jet j r c 0 q.1 q.2 * (factor r (wn c) q.1 q.2 * jet j r c 0 q.1 q.2) ∧
  jet j r 0 0 q.1 q.2 ^ 2 ≤ ⟪psi j x, psi j x⟫
omit B in
lemma factor_eq (hr : r < 3) (h : q ∈ dom (r / 2)) {ξ η : ℝ} (e : (ξ - 1, 1 - η) = chart r q) :
    h2 (chart r q) = ξ ^ 2 - η ^ 2 ∧ factor r 0 q.1 q.2 = η * (ξ ^ 2 - 1) / sg r q.1 ∧ factor r 1 q.1 q.2 = ξ * (1 - η ^ 2) / sg r q.1 ∧
    factor r 2 q.1 q.2 = ξ ∧ factor r 3 q.1 q.2 = η ∧ factor r 4 q.1 q.2 = h2 (chart r q) / sg r q.1 ∧
    factor r 5 q.1 q.2 = (ξ ^ 2 - 1) * (1 - η ^ 2) / sg r q.1 ^ 2 ∧ factor r 6 q.1 q.2 = sg r q.1 ∧
    factor r 7 q.1 q.2 = h2 (chart r q) ∧ factor r 8 q.1 q.2 = 1 := by
  have n := ((mem_dom hr).1 h).1
  --> n : 0 < q.1
  obtain rfl : ξ = 1 + (chart r q).1 := by simp [← e]
  --> ⊢ h2 (chart r q) = (1 + (chart r q).1) ^ 2 - η ^ 2 ∧ factor r 0 q.1 q.2 = η * ((1 + (chart r q).1) ^ 2 - 1) / sg r q.1 ∧ factor r 1 q.1 q.2 = (1 + (chart r q).1) * (1 - η ^ 2) / sg r q.1 ∧ factor r 2 q.1 q.2 = 1 + (chart r q).1 ∧ factor r 3 q.1 q.2 = η ∧ … ∧ factor r 5 q.1 q.2 = ((1 + (chart r q).1) ^ 2 - 1) * (1 - η ^ 2) / sg r q.1 ^ 2 ∧ …
  obtain rfl : η = 1 - (chart r q).2 := by rw [← e]; /-> ⊢ η = 1 - (1 + (chart r q).1 - 1, 1 - η).2 -/ simp
  --> ⊢ h2 (chart r q) = (1 + (chart r q).1) ^ 2 - (1 - (chart r q).2) ^ 2 ∧ factor r 0 q.1 q.2 = (1 - (chart r q).2) * ((1 + (chart r q).1) ^ 2 - 1) / sg r q.1 ∧ factor r 1 q.1 q.2 = (1 + (chart r q).1) * (1 - (1 - (chart r q).2) ^ 2) / sg r q.1 ∧ … ∧ factor r 3 q.1 q.2 = 1 - (chart r q).2 ∧ … ∧ factor r 5 q.1 q.2 = ((1 + (chart r q).1) ^ 2 - 1) * (1 - (1 - (chart r q).2) ^ 2) / sg r q.1 ^ 2 ∧ …
  interval_cases r <;> simp only [factor, chart, sg, h2, Nat.reduceEqDiff, reduceIte, true_and, and_true] <;> and_intros <;> field_simp <;> ring
lemma good_right (hr : r < 3) (h : q ∈ dom (r / 2)) (e : (xi x - 1, 1 - eta x) = chart r q) (j) : Good j r q x := by
  obtain ⟨m, lc⟩ := chart_mem hr h
  --> m : chart r q ∈ patch r;  lc : loc r (chart r q) = q
  obtain ⟨eh, F⟩ := factor_eq hr h e
  --> eh : h2 (chart r q) = xi x ^ 2 - eta x ^ 2
  --> F : factor r 0 q.1 q.2 = eta x * (xi x ^ 2 - 1) / sg r q.1 ∧ factor r 1 q.1 q.2 = xi x * (1 - eta x ^ 2) / sg r q.1 ∧ factor r 2 q.1 q.2 = xi x ∧ factor r 3 q.1 q.2 = eta x ∧ factor r 4 q.1 q.2 = h2 (chart r q) / sg r q.1 ∧ factor r 5 q.1 q.2 = (xi x ^ 2 - 1) * (1 - eta x ^ 2) / sg r q.1 ^ 2 ∧ factor r 6 q.1 q.2 = sg r q.1 ∧ factor r 7 q.1 q.2 = h2 (chart r q) ∧ factor r 8 q.1 q.2 = 1
  rw [← hh_eq] at eh
  --> eh : h2 (chart r q) = hh x
  have hp := eh ▸ h2_pos m.1
  --> hp : 0 < hh x
  have sp := (sg_bounds hr h).1
  --> sp : 0 < sg r q.1
  have near (c) : comp j c =ᶠ[𝓝 x] fun x => piece j r c (xi x - 1, 1 - eta x) := by
    have : Continuous fun x => (xi x - 1, 1 - eta x) := by unfold xi eta; /-> ⊢ Continuous fun x => ((‖x + ee 2‖ + ‖x - ee 2‖) / 2 - 1, 1 - (‖x + ee 2‖ - ‖x - ee 2‖) / 2) -/ fun_prop
    filter_upwards [((patch_open r).preimage this).mem_nhds (show (xi x - 1, 1 - eta x) ∈ patch r from e ▸ m)] with y hy
    --> y : Space;  hy : y ∈ (fun x => (xi x - 1, 1 - eta x)) ⁻¹' patch r
    --> ⊢ comp j c y = piece j r c (xi y - 1, 1 - eta y)
    have : 0 ≤ eta y := by have : 1 - eta y < 1 := hy.1.2.2; linarith
    rw [← glue_eq B hr hy]; /-> ⊢ comp j c y = glue j c ((fun x => (xi x - 1, 1 - eta x)) y).1 ((fun x => (xi x - 1, 1 - eta x)) y).2 -/ simp [comp, this]
  have val (c) : comp j c x = _ := (near c).self_of_nhds
  --> val : ∀ (c : ℕ), comp j c x = (fun x => piece j r c (xi x - 1, 1 - eta x)) x
  simp only [e, piece, lc] at val
  --> val : ∀ (c : ℕ), comp j c x = jet j r c 0 q.1 q.2 * (sg r q.1)⁻¹ ^ (c % 2)
  choose L d l1 l2 using piece_deriv B hr h j
  --> L : ℕ → ℝ × ℝ →L[ℝ] ℝ;  d : ∀ (c : ℕ), HasFDerivAt (piece j r c) (L c) (chart r q)
  --> l1 : ∀ (c : ℕ), (L c) (1, 0) = jet j r c 1 q.1 q.2 / sg r q.1 ^ (c % 2 + 1)
  --> l2 : ∀ (c : ℕ), (L c) (0, 1) = jet j r c 2 q.1 q.2 / sg r q.1 ^ (c % 2 + 1)
  have ax (c) := axial_of hp (near c) (L := L c) (e ▸ d c)
  --> ax : ∀ (c : ℕ), Axial (comp j c) x ((xi x * (L c) (1, 0) + eta x * (L c) (0, 1)) / hh x) ((eta x * (xi x ^ 2 - 1) * (L c) (1, 0) - xi x * (1 - eta x ^ 2) * (L c) (0, 1)) / hh x)
  simp only [l1, l2] at ax
  --> ax : ∀ (c : ℕ), Axial (comp j c) x ((xi x * (jet j r c 1 q.1 q.2 / sg r q.1 ^ (c % 2 + 1)) + eta x * (jet j r c 2 q.1 q.2 / sg r q.1 ^ (c % 2 + 1))) / hh x) ((eta x * (xi x ^ 2 - 1) * (jet j r c 1 q.1 q.2 / sg r q.1 ^ (c % 2 + 1)) - xi x * (1 - eta x ^ 2) * (jet j r c 2 q.1 q.2 / sg r q.1 ^ (c % 2 + 1))) / hh x)
  obtain ⟨d1, e1 : Dir (psi j) x = _⟩ := ((ax 0).dir (ax 1)).1
  --> d1 : DifferentiableAt ℝ (fun x => upS x (comp j 0 x) (comp j 1 x)) x
  obtain ⟨d2, e2 : Dir (chi j) x = _⟩ := ((ax 2).dir (ax 3)).2
  --> d2 : DifferentiableAt ℝ (fun x => loS x (comp j 2 x) (comp j 3 x)) x
  have w := W_eq hp
  --> w : W x = 2 * xi x / hh x
  have r12 : R1 j x = upS x (res j r 0 q.1 q.2 / hh x) (res j r 1 q.1 q.2 / sg r q.1 / hh x) ∧
      R2 j x = loS x (res j r 2 q.1 q.2 / hh x) (res j r 3 q.1 q.2 / sg r q.1 / hh x) := by
    have u (a b c d k : ℝ) : upS x a b - k • upS x c d = upS x (a - k * c) (b - k * d) := by unfold upS; /-> ⊢ a • qv 1 0 0 0 + b • (x.ofLp 0 • qj - x.ofLp 1 • qi) - k • (c • qv 1 0 0 0 + d • (x.ofLp 0 • qj - x.ofLp 1 • qi)) = (a - k * c) • qv 1 0 0 0 + (b - k * d) • (x.ofLp 0 • qj - x.ofLp 1 • qi) -/ module
    have v (a b c d k : ℝ) : loS x a b - k • loS x c d = loS x (a - k * c) (b - k * d) := by unfold loS; /-> ⊢ a • qk + b • (x.ofLp 0 • qi + x.ofLp 1 • qj) - k • (c • qk + d • (x.ofLp 0 • qi + x.ofLp 1 • qj)) = (a - k * c) • qk + (b - k * d) • (x.ofLp 0 • qi + x.ofLp 1 • qj) -/ module
    simp only [Res, e1, e2]; simp only [psi, chi, u, v]
    constructor <;> congr 1 <;> rw [res_eq B j hr (by omega)] <;>
      simp only [F, eh, val, w, rho2, Nat.reduceAdd, Nat.reduceSub, Nat.reduceMul, Nat.reduceDiv, Nat.reduceMod, Nat.reduceEqDiff, Nat.reduceLT, reduceIte] <;>
      field_simp <;> ring
  refine ⟨d1, d2, ?_⟩
  rw [r12.1, r12.2]
  simp only [psi, chi, inner_up, inner_lo, val, Finset.sum_range_succ, Finset.sum_range_zero, wn, Nat.reduceMod, Nat.reduceEqDiff, reduceIte, F, eh]
  refine ⟨?_, ?_, ?_, le_add_of_le_of_nonneg (le_of_eq (by ring)) (mul_nonneg (by rw [rho2_eq]; positivity) (mul_self_nonneg _))⟩ <;>
    unfold rho2 <;> field_simp <;> ring
lemma good (hj : j < 2) : ∀ᵐ x, ∃ r < 3, ∃ q ∈ dom (r / 2), ay x = chart r q ∧ Good j r q x := by
  filter_upwards [ae_patch] with x ⟨r, hr, q, h, e⟩
  --> x : Space;  r : ℕ;  hr : r < 3;  q : ℝ × ℝ;  h : q ∈ dom (r / 2);  e : ay x = chart r q
  refine ⟨r, hr, q, h, e, ?_⟩
  --> ⊢ Good j r q x
  rcases le_total 0 (eta x) with l | l
  --> l : 0 ≤ eta x
  · exact good_right B hr h (by rwa [ay, abs_of_nonneg l] at e) j
  --> l : eta x ≤ 0
  obtain ⟨a, b, g⟩ := good_right B (x := -x) hr h (by rw [xi_neg, eta_neg]; rwa [ay, abs_of_nonpos l] at e) j
  --> a : DifferentiableAt ℝ (psi j) (-x);  b : DifferentiableAt ℝ (chi j) (-x)
  obtain ⟨u, v⟩ := trial_par B hj
  --> u : Par (1 - 2 * ↑j) (psi j);  v : Par (-(1 - 2 * ↑j)) (chi j)
  refine ⟨neg_neg x ▸ u.flip.2 _ a, neg_neg x ▸ v.flip.2 _ b, ?_⟩
  have r1 : R1 j (-x) = (1 - 2 * j : ℝ) • R1 j x := by simp only [Res, W_neg, u x, v.flip.1 x]; /-> ⊢ - -(1 - 2 * ↑j) • Dir (chi j) x - (level j + nu * W x) • (1 - 2 * ↑j) • psi j x = (1 - 2 * ↑j) • (Dir (chi j) x - (level j + nu * W x) • psi j x) -/ module
  have r2 : R2 j (-x) = -(1 - 2 * j : ℝ) • R2 j x := by simp only [Res, W_neg, v x, u.flip.1 x]; /-> ⊢ -(1 - 2 * ↑j) • Dir (psi j) x - (2 * mass + level j + nu * W x) • -(1 - 2 * ↑j) • chi j x = -(1 - 2 * ↑j) • (Dir (psi j) x - (2 * mass + level j + nu * W x) • chi j x) -/ module
  have s (a b : ℍ) : ⟪(1 - 2 * j : ℝ) • a, (1 - 2 * j : ℝ) • b⟫ = ⟪a, b⟫ := by interval_cases j <;> norm_num
  rw [r1, r2, u, v] at g
  simpa only [neg_smul, inner_neg_neg, s] using g

omit B in
lemma sqrt_L2 {f : Space → ℝ} (h : Integrable f) : MemLp (fun x => √(f x)) 2 :=
  (memLp_two_iff_integrable_sq (continuous_sqrt.comp_aestronglyMeasurable h.1)).2 (by simpa only [sq_sqrt'] using h.pos_part)
lemma trial_singular (hj : j < 2) : Singular (psi j) ∧ Singular (chi j) := by
  have I := int_lift fun r hr => (HI.sum (Finset.range 4) fun c _ =>
    int_pair B (b := r / 2) (by omega) (coefTimes j r 4 c 0) (coefTimes j r (wn c) c 0)).mul 4
  obtain ⟨b, hb, l⟩ : ∃ b : Space → ℝ, MemLp b 2 ∧ ∀ᵐ x, ∀ n : ℝ, n ^ 2 ≤ ‖psi j x‖ ^ 2 + ‖chi j x‖ ^ 2 → n ≤ b x ∧ W x * n ≤ b x := by
    refine ⟨_, sqrt_L2 I.1, ?_⟩
    --> ⊢ ∀ᵐ (x : Space), ∀ (n : ℝ), … → n ≤ √(lift (fun r x => 4 * ∑ i ∈ Finset.range 4, ev (r / 2) (coefTimes j r 4 i 0) x.1 x.2 * ev (r / 2) (coefTimes j r (wn i) i 0) x.1 x.2) (ay x)) ∧ W x * n ≤ √(lift (fun r x => 4 * ∑ i ∈ Finset.range 4, ev (r / 2) (coefTimes j r 4 i 0) x.1 x.2 * ev (r / 2) (coefTimes j r (wn i) i 0) x.1 x.2) (ay x))
    filter_upwards [good B hj] with x ⟨r, hr, q, h, e, _, _, _, _, g, _⟩ n hn
    --> x : Space;  r : ℕ;  hr : r < 3;  q : ℝ × ℝ;  h : q ∈ dom (r / 2);  e : ay x = chart r q
    --> left✝³ : DifferentiableAt ℝ (psi j) x;  left✝² : DifferentiableAt ℝ (chi j) x
    --> left✝¹ : ⟪psi j x, R1 j x⟫ + ⟪chi j x, R2 j x⟫ = (∑ c ∈ Finset.range 4, sg r q.1 * jet j r c 0 q.1 q.2 * (factor r (wn c) q.1 q.2 * res j r c q.1 q.2)) / sg r q.1 / h2 (chart r q)
    --> left✝ : ⟪R1 j x, R1 j x⟫ + ⟪R2 j x, R2 j x⟫ = (∑ c ∈ Finset.range 4, res j r c q.1 q.2 * (factor r (wn c) q.1 q.2 * res j r c q.1 q.2)) / h2 (chart r q) / h2 (chart r q)
    --> g : ⟪psi j x, psi j x⟫ + ⟪chi j x, chi j x⟫ = ∑ c ∈ Finset.range 4, jet j r c 0 q.1 q.2 * (factor r (wn c) q.1 q.2 * jet j r c 0 q.1 q.2)
    --> right✝ : jet j r 0 0 q.1 q.2 ^ 2 ≤ ⟪psi j x, psi j x⟫;  n : ℝ
    --> hn : n ^ 2 ≤ ‖psi j x‖ ^ 2 + ‖chi j x‖ ^ 2
    obtain ⟨s0, s1, s2⟩ := sg_bounds hr h
    --> s0 : 0 < sg r q.1;  s1 : sg r q.1 ≤ 1;  s2 : sg r q.1 * (1 + (chart r q).1) ≤ h2 (chart r q)
    obtain ⟨eh, F⟩ := factor_eq hr h e
    --> eh : h2 (chart r q) = xi x ^ 2 - |eta x| ^ 2
    --> F : factor r 0 q.1 q.2 = |eta x| * (xi x ^ 2 - 1) / sg r q.1 ∧ factor r 1 q.1 q.2 = xi x * (1 - |eta x| ^ 2) / sg r q.1 ∧ factor r 2 q.1 q.2 = xi x ∧ factor r 3 q.1 q.2 = |eta x| ∧ factor r 4 q.1 q.2 = h2 (chart r q) / sg r q.1 ∧ factor r 5 q.1 q.2 = (xi x ^ 2 - 1) * (1 - |eta x| ^ 2) / sg r q.1 ^ 2 ∧ factor r 6 q.1 q.2 = sg r q.1 ∧ factor r 7 q.1 q.2 = h2 (chart r q) ∧ factor r 8 q.1 q.2 = 1
    have hp := h2_pos (chart_mem hr h).1.1
    --> hp : 0 < h2 (chart r q)
    simp only [e, lift_chart hr h, ev_times B j hr 4 (by omega), fun c => ev_times B j hr (wn c) (by unfold wn; split_ifs <;> omega), mul_assoc,
      ← Finset.mul_sum, ← g, F, real_inner_self_eq_norm_sq]
    --> ⊢ n ≤ √(4 * (h2 (chart r q) / sg r q.1 * (‖psi j x‖ ^ 2 + ‖chi j x‖ ^ 2)) / sg r q.1 / h2 (chart r q)) ∧ W x * n ≤ √(4 * (h2 (chart r q) / sg r q.1 * (‖psi j x‖ ^ 2 + ‖chi j x‖ ^ 2)) / sg r q.1 / h2 (chart r q))
    generalize ‖psi j x‖ ^ 2 + ‖chi j x‖ ^ 2 = N at hn
    --> N : ℝ;  hn : n ^ 2 ≤ N
    --> ⊢ n ≤ √(4 * (h2 (chart r q) / sg r q.1 * N) / sg r q.1 / h2 (chart r q)) ∧ W x * n ≤ √(4 * (h2 (chart r q) / sg r q.1 * N) / sg r q.1 / h2 (chart r q))
    have k (w : ℝ) (w0 : 0 ≤ w) (l : w ≤ 2 / sg r q.1) : w * n ≤ √(4 * (h2 (chart r q) / sg r q.1 * N) / sg r q.1 / h2 (chart r q)) :=
      le_sqrt_of_sq_le (calc _ ≤ (2 / sg r q.1) ^ 2 * N := by rw [mul_pow]; /-> ⊢ w ^ 2 * n ^ 2 ≤ (2 / sg r q.1) ^ 2 * N -/ gcongr
        _ = _ := by field_simp; /-> ⊢ 2 ^ 2 * N = N * 4 -/ ring)
    refine ⟨by simpa only [one_mul] using k 1 zero_le_one (by rw [le_div_iff₀ s0]; linarith), k _ (W_nonneg x) ?_⟩
    --> ⊢ W x ≤ 2 / sg r q.1
    rw [sq_abs, ← hh_eq] at eh
    --> eh : h2 (chart r q) = hh x
    rw [W_eq (eh ▸ hp), ← eh, div_le_div_iff₀ hp s0, show xi x = 1 + (chart r q).1 by simp [← e, ay]]; /-> ⊢ 2 * (1 + (chart r q).1) * sg r q.1 ≤ 2 * h2 (chart r q) -/ linarith
  exact ⟨⟨fun x h => ((comp_lip j 0 h).smul lip_smooth).add ((comp_lip j 1 h).smul lip_smooth),
    (good B hj).mono fun x ⟨_, _, _, _, _, g⟩ => g.1, b, hb, l.mono fun x l => l _ (by simp)⟩,
    fun x h => ((comp_lip j 2 h).smul lip_smooth).add ((comp_lip j 3 h).smul lip_smooth),
    (good B hj).mono fun x ⟨_, _, _, _, _, g⟩ => g.2.1, b, hb, l.mono fun x l => l _ (by simp)⟩

theorem trial_ach (hj : j < 2) : ∃ p ∈ Ach nu mass (level j) (1 - 2 * j),
    p.1 = 4 * π * meanValue j ∧ p.2.1 ≤ 4 * π * squareBound j ∧ 4 * π * normBound j ≤ p.2.2 := by
  obtain ⟨u, v⟩ := trial_singular B hj
  --> u : Singular (psi j);  v : Singular (chi j)
  have P {r} (hr : r < 3) (c) (A : Arr) : HI (volume.restrict (dom (r / 2))) (fun q => ev (r / 2) A q.1 q.2 * (factor r (wn c) q.1 q.2 * res j r c q.1 q.2))
      (∑ i ∈ Finset.range (size (r / 2)), ∑ l ∈ Finset.range angular, A i l * dual j r c i l) :=
    ((int_pair B (b := r / 2) (by omega) A (conv r (wn c) (resid j r c))).val (Finset.sum_congr rfl fun i hi => by
      --> r : ℕ;  hr : r < 3;  c : ℕ;  A : Arr;  i : ℕ;  hi : i ∈ Finset.range (size (r / 2))
      --> ⊢ (∑ l ∈ Finset.range angular, A i l * ∑ n ∈ Finset.range angular, if (l + n) % 2 = 0 then (∑ k ∈ Finset.range (size (r / 2)), moment (r / 2) i k * conv r (wn c) (resid j r c) k n) / ↑(l + n + 1) else 0) = ∑ l ∈ Finset.range angular, A i l * dual j r c i l
      simp only [dual, gram, if_pos (Finset.mem_range.1 hi)]; rfl)).congr fun q => by
      --> r : ℕ;  hr : r < 3;  c : ℕ;  A : Arr;  q : ℝ × ℝ
      --> ⊢ ev (r / 2) A q.1 q.2 * ev (r / 2) (conv r (wn c) (resid j r c)) q.1 q.2 = ev (r / 2) A q.1 q.2 * (factor r (wn c) q.1 q.2 * res j r c q.1 q.2)
      rw [ev_conv B hr (sup_resid B j hr c) _ (by unfold wn; split_ifs <;> omega)]; /-> ⊢ ev (r / 2) A q.1 q.2 * (factor r (wn c) q.1 q.2 * ev (r / 2) (resid j r c) q.1 q.2) = … -/ rfl
  have IS := int_lift fun r hr => HI.sum (Finset.range 4) fun c _ => P hr c (resid j r c)
  --> IS : HI volume (fun x => lift (fun r x => ∑ i ∈ Finset.range 4, ev (r / 2) (resid j r i) x.1 x.2 * (factor r (wn i) x.1 x.2 * res j r i x.1 x.2)) (ay x)) (4 * π * ∑ r ∈ Finset.range 3, ∑ i ∈ Finset.range 4, ∑ i_1 ∈ Finset.range (size (r / 2)), ∑ l ∈ Finset.range angular, resid j r i i_1 l * dual j r i i_1 l)
  have IH := int_lift fun r hr => HI.sum (Finset.range 4) fun c hc => (P hr c (coefTimes j r 6 c 0)).val (w := meanPart j r c)
    (by simp only [meanPart, if_neg (Finset.mem_range.1 hc).ne])
  --> IH : HI volume (fun x => lift (fun r x => ∑ i ∈ Finset.range 4, ev (r / 2) (coefTimes j r 6 i 0) x.1 x.2 * (factor r (wn i) x.1 x.2 * res j r i x.1 x.2)) (ay x)) (4 * π * ∑ r ∈ Finset.range 3, ∑ i ∈ Finset.range 4, meanPart j r i)
  have IN := int_lift fun r hr => (P hr 4 fun i l => 2 * coefTimes j r 6 0 0 i l - conv r 6 (resid j r 4) i l).val (w := meanPart j r 4)
    (by simp only [meanPart, if_true, conv, residTimes])
  --> IN : HI volume (fun x => lift (fun r q => ev (r / 2) (fun i l => 2 * coefTimes j r 6 0 0 i l - conv r 6 (resid j r 4) i l) q.1 q.2 * (factor r (wn 4) q.1 q.2 * res j r 4 q.1 q.2)) (ay x)) (4 * π * ∑ r ∈ Finset.range 3, meanPart j r 4)
  obtain ⟨S, IS, l⟩ : ∃ S, HI volume S (4 * π * squareBound j) ∧ ∀ᵐ x, ⟪R1 j x, R1 j x⟫ + ⟪R2 j x, R2 j x⟫ ≤ S x := by
    refine ⟨_, IS, ?_⟩
    --> ⊢ ∀ᵐ (x : Space), ⟪R1 j x, R1 j x⟫ + ⟪R2 j x, R2 j x⟫ ≤ lift (fun r x => ∑ i ∈ Finset.range 4, ev (r / 2) (resid j r i) x.1 x.2 * (factor r (wn i) x.1 x.2 * res j r i x.1 x.2)) (ay x)
    filter_upwards [good B hj] with x ⟨r, hr, q, h, e, _, _, _, g, _⟩
    --> x : Space;  r : ℕ;  hr : r < 3;  q : ℝ × ℝ;  h : q ∈ dom (r / 2);  e : ay x = chart r q
    --> left✝² : DifferentiableAt ℝ (psi j) x;  left✝¹ : DifferentiableAt ℝ (chi j) x
    --> left✝ : ⟪psi j x, R1 j x⟫ + ⟪chi j x, R2 j x⟫ = (∑ c ∈ Finset.range 4, sg r q.1 * jet j r c 0 q.1 q.2 * (factor r (wn c) q.1 q.2 * res j r c q.1 q.2)) / sg r q.1 / h2 (chart r q)
    --> g : ⟪R1 j x, R1 j x⟫ + ⟪R2 j x, R2 j x⟫ = (∑ c ∈ Finset.range 4, res j r c q.1 q.2 * (factor r (wn c) q.1 q.2 * res j r c q.1 q.2)) / h2 (chart r q) / h2 (chart r q)
    --> right✝ : ⟪psi j x, psi j x⟫ + ⟪chi j x, chi j x⟫ = ∑ c ∈ Finset.range 4, jet j r c 0 q.1 q.2 * (factor r (wn c) q.1 q.2 * jet j r c 0 q.1 q.2) ∧ jet j r 0 0 q.1 q.2 ^ 2 ≤ ⟪psi j x, psi j x⟫
    obtain ⟨s0, s1, s2⟩ := sg_bounds hr h
    --> s0 : 0 < sg r q.1;  s1 : sg r q.1 ≤ 1;  s2 : sg r q.1 * (1 + (chart r q).1) ≤ h2 (chart r q)
    have m := (chart_mem hr h).1.1
    --> m : chart r q ∈ strip
    have hp := h2_pos m
    --> hp : 0 < h2 (chart r q)
    refine (le_mul_of_one_le_right (add_nonneg real_inner_self_nonneg real_inner_self_nonneg)
      ((one_le_div s0).2 (by nlinarith [mem_Ioi.1 m.1] : _ ≤ h2 (chart r q)))).trans_eq ?_
    --> ⊢ (⟪R1 j x, R1 j x⟫ + ⟪R2 j x, R2 j x⟫) * (h2 (chart r q) / sg r q.1) = …
    rw [g, e, lift_chart hr h]; simp only [res]; generalize ∑ c ∈ Finset.range 4, (_ : ℝ) = X; /-> X : ℝ  ⊢ X / h2 (chart r q) / h2 (chart r q) * (h2 (chart r q) / sg r q.1) = X / sg r q.1 / h2 (chart r q) -/ field_simp
  have d1 : Dom (R1 j) := ⟨_, sqrt_L2 IS.1, l.mono fun x l => le_sqrt_of_sq_le (le_trans (by simp) l)⟩
  have d2 : Dom (R2 j) := ⟨_, sqrt_L2 IS.1, l.mono fun x l => le_sqrt_of_sq_le (le_trans (by simp) l)⟩
  have a := u.resLp d1
  --> a : MemLp (Res nu (level j) (psi j) (chi j)) 2 volume
  have b := v.resLp d2
  --> b : MemLp (Res nu (2 * mass + level j) (chi j) (psi j)) 2 volume
  refine ⟨_, u.ach v (trial_par B hj).1 d1 d2, (((hip u.memLp a).add (hip v.memLp b)).congr_ae ?_).2.symm.trans IH.2,
    ((hip a a).add (hip b b)).le_ae IS l, IN.le_ae (hip u.memLp u.memLp) ?_⟩
  --> ⊢ ∀ᵐ (x : Space), ⟪psi j x, Res nu (level j) (psi j) (chi j) x⟫ + ⟪chi j x, Res nu (2 * mass + level j) (chi j) (psi j) x⟫ = lift (fun r x => ∑ i ∈ Finset.range 4, ev (r / 2) (coefTimes j r 6 i 0) x.1 x.2 * (factor r (wn i) x.1 x.2 * res j r i x.1 x.2)) (ay x)
  · filter_upwards [good B hj] with x ⟨r, hr, q, h, e, _, _, g, _⟩
    --> x : Space;  r : ℕ;  hr : r < 3;  q : ℝ × ℝ;  h : q ∈ dom (r / 2);  e : ay x = chart r q
    --> left✝¹ : DifferentiableAt ℝ (psi j) x;  left✝ : DifferentiableAt ℝ (chi j) x
    --> g : ⟪psi j x, R1 j x⟫ + ⟪chi j x, R2 j x⟫ = (∑ c ∈ Finset.range 4, sg r q.1 * jet j r c 0 q.1 q.2 * (factor r (wn c) q.1 q.2 * res j r c q.1 q.2)) / sg r q.1 / h2 (chart r q)
    --> right✝ : ⟪R1 j x, R1 j x⟫ + ⟪R2 j x, R2 j x⟫ = (∑ c ∈ Finset.range 4, res j r c q.1 q.2 * (factor r (wn c) q.1 q.2 * res j r c q.1 q.2)) / h2 (chart r q) / h2 (chart r q) ∧ ⟪psi j x, psi j x⟫ + ⟪chi j x, chi j x⟫ = ∑ c ∈ Finset.range 4, jet j r c 0 q.1 q.2 * (factor r (wn c) q.1 q.2 * jet j r c 0 q.1 q.2) ∧ jet j r 0 0 q.1 q.2 ^ 2 ≤ ⟪psi j x, psi j x⟫
    rw [g, e, lift_chart hr h]; /-> ⊢ (∑ c ∈ Finset.range 4, sg r q.1 * jet j r c 0 q.1 q.2 * (factor r (wn c) q.1 q.2 * res j r c q.1 q.2)) / sg r q.1 / h2 (chart r q) = (∑ i ∈ Finset.range 4, ev (r / 2) (coefTimes j r 6 i 0) q.1 q.2 * (factor r (wn i) q.1 q.2 * res j r i q.1 q.2)) / sg r q.1 / h2 (chart r q) -/ simp only [ev_times B j hr 6 (by omega), (factor_eq hr h e).2]
  --> ⊢ ∀ᵐ (x : Space), lift (fun r q => ev (r / 2) (fun i l => 2 * coefTimes j r 6 0 0 i l - conv r 6 (resid j r 4) i l) q.1 q.2 * (factor r (wn 4) q.1 q.2 * res j r 4 q.1 q.2)) (ay x) ≤ ⟪psi j x, psi j x⟫
  · filter_upwards [good B hj] with x ⟨r, hr, q, h, e, _, _, _, _, _, g⟩
    --> x : Space;  r : ℕ;  hr : r < 3;  q : ℝ × ℝ;  h : q ∈ dom (r / 2);  e : ay x = chart r q
    --> left✝⁴ : DifferentiableAt ℝ (psi j) x;  left✝³ : DifferentiableAt ℝ (chi j) x
    --> left✝² : ⟪psi j x, R1 j x⟫ + ⟪chi j x, R2 j x⟫ = (∑ c ∈ Finset.range 4, sg r q.1 * jet j r c 0 q.1 q.2 * (factor r (wn c) q.1 q.2 * res j r c q.1 q.2)) / sg r q.1 / h2 (chart r q)
    --> left✝¹ : ⟪R1 j x, R1 j x⟫ + ⟪R2 j x, R2 j x⟫ = (∑ c ∈ Finset.range 4, res j r c q.1 q.2 * (factor r (wn c) q.1 q.2 * res j r c q.1 q.2)) / h2 (chart r q) / h2 (chart r q)
    --> left✝ : ⟪psi j x, psi j x⟫ + ⟪chi j x, chi j x⟫ = ∑ c ∈ Finset.range 4, jet j r c 0 q.1 q.2 * (factor r (wn c) q.1 q.2 * jet j r c 0 q.1 q.2)
    --> g : jet j r 0 0 q.1 q.2 ^ 2 ≤ ⟪psi j x, psi j x⟫
    have s0 := (sg_bounds hr h).1
    --> s0 : 0 < sg r q.1
    have hp := h2_pos (chart_mem hr h).1.1
    --> hp : 0 < h2 (chart r q)
    refine le_trans (le_of_eq_of_le ?_ (sub_le_self _ (sq_nonneg (jet j r 0 0 q.1 q.2 - res j r 4 q.1 q.2)))) g
    --> ⊢ … = jet j r 0 0 q.1 q.2 ^ 2 - (jet j r 0 0 q.1 q.2 - res j r 4 q.1 q.2) ^ 2
    rw [e, lift_chart hr h]
    --> ⊢ … / sg r q.1 / h2 (chart r q) = …
    simp only [ev_sub, ev_mul, ev_times B j hr 6 (by omega), ev_conv B hr (sup_resid B j hr 4) 6 (by omega), wn, if_true, (factor_eq hr h e).2, res]
    --> ⊢ (2 * (sg r q.1 * jet j r 0 0 q.1 q.2) - sg r q.1 * ev (r / 2) (resid j r 4) q.1 q.2) * (h2 (chart r q) * ev (r / 2) (resid j r 4) q.1 q.2) / sg r q.1 / h2 (chart r q) = jet j r 0 0 q.1 q.2 ^ 2 - (jet j r 0 0 q.1 q.2 - ev (r / 2) (resid j r 4) q.1 q.2) ^ 2
    field_simp; /-> ⊢ ev (r / 2) (resid j r 4) q.1 q.2 * (2 * jet j r 0 0 q.1 q.2 - ev (r / 2) (resid j r 4) q.1 q.2) = … -/ ring
end

/-! ## The two bounds -/
open Numerics in
theorem bounds (F : Facts) : Claim lowerBound ∧ ¬Claim upperBound := by
  obtain ⟨G, B, T, ⟨U1, U2⟩, -⟩ := F
  --> G : 0 < kx ∧ 0 ≤ ky ∧ (0 < nu ∧ nu ≤ soft) ∧ 0 < 2 * mass + gapEnergy ∧ (∀ k < 3, multiplier k 0 0 = 0) ∧ (∀ d < 2, edge d 0 = 0 ∧ edge d (cells d) = 1 ∧ ∀ c < cells d, ∀ k < degree + 1, atNode d c k k ≠ 0 ∧ ∀ j < degree + 1, j = k ∨ atNode d c k j = 0) ∧ ∀ z < 2, ∀ c < cells 0, ∀ k < degree + 1, ∀ e < cells 1, ∀ l < degree + 1, psd 8 fun a b => sgn a b * coefficient z c k e l (slot a b)
  --> B : (∀ b < 2, 0 < size b) ∧ 6 < angular ∧ ∀ b < 2, 6 ≤ room b 0 ∧ ∀ i < size b, (if b = 0 then -1 else 0) < 2 * rate b (chain b i) ∧ (power b i = 0 ∨ 0 < i ∧ 0 < room b (i - 1)) ∧ (room b i = 0 ∨ i + 1 < size b ∧ chain b (i + 1) = chain b i ∧ power b (i + 1) = power b i + 1 ∧ room b i = room b (i + 1) + 1)
  --> T : ∀ j < trials, 0 < 2 * mass + level j ∧ level j < gapEnergy ∧ (j = 0 ∨ level 0 < level j) ∧ squareBound j / (gapEnergy - level j) < meanValue j ∧ meanValue j + squareBound j / (2 * mass + level j) < (gapEnergy - level j) * normBound j
  --> U1 : level 0 < upperBound * half / speed
  --> U2 : meanValue 0 + squareBound 0 / (2 * mass + level 0) < (upperBound * half / speed - level 0) * normBound 0
  have G : GapFacts := G
  have B : BasisFacts := B
  have hν := G.2.2.1.1.le
  --> hν : 0 ≤ nu
  have hd : 0 < half := by unfold half; /-> ⊢ 0 < 2 / (2 * 90) -/ positivity
  have pi4 : 0 < 4 * π := by positivity
  have top {j e} {p : ℝ × ℝ × ℝ} (h : p.1 = 4 * π * meanValue j ∧ p.2.1 ≤ 4 * π * squareBound j ∧ 4 * π * normBound j ≤ p.2.2)
      (a : 0 < 2 * mass + level j) (b : level j < e) (c : meanValue j + squareBound j / (2 * mass + level j) < (e - level j) * normBound j) :
      p.1 + (2 * mass + level j)⁻¹ * p.2.1 < (e - level j) * p.2.2 := by
    rw [div_eq_inv_mul] at c
    --> c : meanValue j + (2 * mass + level j)⁻¹ * squareBound j < (e - level j) * normBound j
    linarith [mul_lt_mul_of_pos_left c pi4, mul_le_mul_of_nonneg_left h.2.1 (inv_pos.2 a).le, mul_le_mul_of_nonneg_left h.2.2 (sub_pos.2 b).le]
  have low (j) (hj : j < trials) (f) (t : Test f) : Par (1 - 2 * j) f → 0 ≤ Qf nu mass (level j) f := by
    obtain ⟨a, b, -, c, d⟩ := T j hj
    --> a : 0 < 2 * mass + level j;  b : level j < gapEnergy
    --> c : squareBound j / (gapEnergy - level j) < meanValue j
    --> d : meanValue j + squareBound j / (2 * mass + level j) < (gapEnergy - level j) * normBound j
    have j2 : j < 2 := hj.trans_le (Nat.sub_le _ _)
    obtain ⟨p, m, h⟩ := trial_ach B j2
    --> p : ℝ × ℝ × ℝ;  m : p ∈ Ach nu mass (level j) (1 - 2 * ↑j)
    --> h : p.1 = 4 * π * meanValue j ∧ p.2.1 ≤ 4 * π * squareBound j ∧ 4 * π * normBound j ≤ p.2.2
    rw [div_eq_inv_mul] at c
    --> c : (gapEnergy - level j)⁻¹ * squareBound j < meanValue j
    exact temple hν a b (gap G (by interval_cases j <;> norm_num)) m
      (by linarith [mul_lt_mul_of_pos_left c pi4, mul_le_mul_of_nonneg_left h.2.1 (inv_pos.2 (sub_pos.2 b)).le]) (top h a b d) f t
  obtain ⟨a, b, -⟩ := T 0 (by decide)
  --> a : 0 < 2 * mass + level 0;  b : level 0 < gapEnergy
  obtain ⟨p, m, h⟩ := trial_ach B zero_lt_two
  --> p : ℝ × ℝ × ℝ;  m : p ∈ Ach nu mass (level 0) (1 - 2 * ↑0)
  --> h : p.1 = 4 * π * meanValue 0 ∧ p.2.1 ≤ 4 * π * squareBound 0 ∧ 4 * π * normBound 0 ≤ p.2.2
  have hs : half = separation / (2 * charge) := by norm_num [half, separation, charge]
  have en : charge / light = nu := by norm_num [nu, speed, light, charge]
  have lo := claim_of (b := lowerBound) hd hs
  --> lo : 0 ≤ charge / light → 0 < 2 * (light * half) + lowerBound * half / light → (∀ (f : Space → ℍ), Test f → 0 ≤ Qf (charge / light) (light * half) (lowerBound * half / light) f) → Claim lowerBound
  have hi := not_claim_of (b := upperBound) hd hs
  --> hi : (∃ E < upperBound * half / light, ∃ ψ, Test ψ ∧ ∀ (g : Space → ℍ), Test g → Bf (charge / light) (light * half) E ψ g < 0) → ¬Claim upperBound
  rw [en] at lo hi
  --> lo : 0 ≤ nu → … → (∀ (f : Space → ℍ), Test f → 0 ≤ Qf nu (light * half) (lowerBound * half / light) f) → Claim lowerBound
  --> hi : (∃ E < upperBound * half / light, ∃ ψ, Test ψ ∧ ∀ (g : Space → ℍ), Test g → Bf nu (light * half) E ψ g < 0) → ¬Claim upperBound
  refine ⟨lo hν a fun f t => Q_parity hν a (fun f t p => low 0 (by decide) f t (by simpa using p)) (fun f t p => ?_) t,
    hi (below hν a U1 m (top h a U1 U2))⟩
  --> m : p✝ ∈ Ach nu mass (level 0) (1 - 2 * ↑0)
  --> h : p✝.1 = 4 * π * meanValue 0 ∧ p✝.2.1 ≤ 4 * π * squareBound 0 ∧ 4 * π * normBound 0 ≤ p✝.2.2
  --> f✝ : Space → ℍ;  t✝ : Test f✝;  f : Space → ℍ;  t : Test f;  p : Par (-1) f
  --> ⊢ 0 ≤ Qf nu (light * half) (lowerBound * half / light) f
  rcases (by decide : dirichlet = 1 ∨ 1 < trials) with d | d
  --> d : dirichlet = 1
  · exact (odd_gap G d f t p).trans (Q_mono t hν a b.le)
  --> d : 1 < trials
  · exact (low 1 d f t (by norm_num; exact p)).trans (Q_mono t hν a ((T 1 d).2.2.1.resolve_left one_ne_zero).le)

end TwoCentre
end

theorem main : Facts → Claim (-9504.7566390199136555941123552402570060119769543555359558379589445838827722559702175245412833366828990550575809683887073095030115261546268992304768790288154601810001310766441619827980117083844132638181888228912036246117175696418526730299133210845131750378084860315215370363482246065705236642885736024622114996875384742275183905442291960388613906696068501675667121635445069332100610828515016449166715624728984923661772214154763105828172557955991885457707862340781367705046336156107528185338662009089462) ∧ ¬Claim (-9504.7566390199136555941123552402570060119769543555359558379589445838827722559702175245412833366828990550575809683887073095030115261546268992304768790288154601810001310766441619827980117083844132638181888228912036246117175696418526730299133210845131750378084860315215370363482246065705236642885736024622114996875384742275183905442291960388613906696068501675667121635445069332100610828515016449166715624728984923661772214154763105828172557955991885457707862340781367705046336156107528185338662008034893) :=
  TwoCentre.bounds
```
